# HeSi¹³⁺: spin contact: bounds proved in Lean

## Problem

I want rigorous lower and upper bounds on the Fermi contact spin density in the lowest state of HeSi¹³⁺ with its nuclei 0.7 bohr apart, among the states with 2 of the 3 spins up. That is the density of spin-up electrons less that of spin-down electrons at the silicon nucleus at (0, 0, -0.087), in bohr⁻³. The Hamiltonian is the nonrelativistic Coulomb one, with fixed point nuclei, whose positions the Lean file below gives in bohr. If the lowest level is degenerate, I want the least value over its real wave functions.

## Result

The exact value is between -2353.01 and 4464.181.

## The claim in Lean 4

```lean
import Mathlib

open MeasureTheory

abbrev Space := EuclideanSpace ℝ (Fin 3)

/-- `N` quantum particles: their masses, their potential energy, and a condition on their wave function. -/
structure Particles (N : ℕ) where
  mass : Fin N → ℝ
  potential : (Fin N → Space) → ℝ
  Allowed : ((Fin N → Space) → ℝ) → Prop

def Particles.IsState {N : ℕ} (S : Particles N) (ψ : (Fin N → Space) → ℝ) : Prop :=
  ContDiff ℝ (⊤ : ℕ∞) ψ ∧ HasCompactSupport ψ ∧ S.Allowed ψ ∧ ∫ x, ψ x ^ 2 = 1

noncomputable def kinetic {N : ℕ} (mass : Fin N → ℝ) (ψ : (Fin N → Space) → ℝ)
    (x : Fin N → Space) : ℝ :=
  ∑ i, ∑ k, fderiv ℝ ψ x (Pi.single i (EuclideanSpace.single k 1)) ^ 2 / (2 * mass i)

noncomputable def Particles.energy {N : ℕ} (S : Particles N) (ψ : (Fin N → Space) → ℝ) : ℝ :=
  ∫ x, (kinetic S.mass ψ x + S.potential x * ψ x ^ 2)

noncomputable def Particles.groundEnergy {N : ℕ} (S : Particles N) : ℝ :=
  sInf (S.energy '' {ψ | S.IsState ψ})

/-- The Pauli principle for electrons, of which the first `up` have spin up and the rest spin down. -/
def Pauli {N : ℕ} (up : ℕ) (ψ : (Fin N → Space) → ℝ) : Prop :=
  ∀ i j : Fin N, i ≠ j → (i.val < up ↔ j.val < up) → ∀ x, ψ (x ∘ Equiv.swap i j) = -ψ x

/-- The Coulomb energy of electrons at `x`, among nuclei given as (charge, position). -/
noncomputable def coulomb {N : ℕ} (nuclei : List (ℝ × Space)) (x : Fin N → Space) : ℝ :=
  ∑ i, ((∑ j ∈ Finset.Iio i, 1 / ‖x i - x j‖) - (nuclei.map fun n => n.1 / ‖x i - n.2‖).sum)

/-- The Coulomb repulsion of the nuclei, with each pair counted once. -/
noncomputable def nuclearRepulsion : List (ℝ × Space) → ℝ
  | [] => 0
  | n :: rest => (rest.map fun m => n.1 * m.1 / ‖n.2 - m.2‖).sum + nuclearRepulsion rest

/-- `N` electrons, `up` of them with spin up, among fixed nuclei. -/
noncomputable def molecule (N up : ℕ) (nuclei : List (ℝ × Space)) : Particles N where
  mass _ := 1
  potential x := coulomb nuclei x + nuclearRepulsion nuclei
  Allowed := Pauli up

/-- The same particles, with a further condition on their wave function. -/
def Particles.restrict {N : ℕ} (S : Particles N) (P : ((Fin N → Space) → ℝ) → Prop) : Particles N :=
  { S with Allowed := fun ψ => S.Allowed ψ ∧ P ψ }

/-- The same particles, with `V` added to their potential energy. -/
def Particles.perturb {N : ℕ} (S : Particles N) (V : (Fin N → Space) → ℝ) : Particles N :=
  { S with potential := fun x => S.potential x + V x }

/-- The energy levels, by the min-max principle. They are counted from 0, with multiplicity. -/
noncomputable def Particles.level {N : ℕ} (S : Particles N) (k : ℕ) : ℝ :=
  sInf {E | ∃ ψ : Fin (k + 1) → (Fin N → Space) → ℝ, ∀ c : Fin (k + 1) → ℝ, ∑ a, c a ^ 2 = 1 →
    S.IsState (∑ a, c a • ψ a) ∧ S.energy (∑ a, c a • ψ a) ≤ E}

noncomputable def mean {N : ℕ} (f ψ : (Fin N → Space) → ℝ) : ℝ :=
  ∫ x, f x * ψ x ^ 2

/-- The value of `A` in the ground state, or its least value if there are several: the lower limit of
`A ψ` as the energy of `ψ` tends to the lowest. -/
noncomputable def Particles.groundValue {N : ℕ} (S : Particles N) (A : ((Fin N → Space) → ℝ) → ℝ) : ℝ :=
  sSup {a | ∃ ε > 0, ∀ ψ, S.IsState ψ → S.energy ψ ≤ S.groundEnergy + ε → a ≤ A ψ}

/-- The ground state's mean of a singular function, given as the limit of `f a` as `a` falls to 0. -/
noncomputable def Particles.singularMean {N : ℕ} (S : Particles N)
    (f : ℝ → (Fin N → Space) → ℝ) : ℝ :=
  Filter.liminf (fun a => S.groundValue (mean (f a))) (nhdsWithin 0 (Set.Ioi 0))

/-- As `a` falls to 0, `spike a ‖y‖` tends to Dirac's delta function in three dimensions. -/
noncomputable def spike (a r : ℝ) : ℝ :=
  3 * a ^ 2 / (4 * Real.pi * Real.sqrt (r ^ 2 + a ^ 2) ^ 5)

/-- The sum of `g` over the electrons with spin up, less its sum over those with spin down. -/
noncomputable def spinSum {N : ℕ} (up : ℕ) (g : Space → ℝ) (x : Fin N → Space) : ℝ :=
  ∑ i : Fin N, if i.val < up then g (x i) else -g (x i)

noncomputable def nuclei : List (ℝ × Space) :=
  [(14, !₂[0, 0, -0.087]), (2, !₂[0, 0, 0.613])]

noncomputable def quantity : ℝ :=
  (molecule 3 2 nuclei).singularMean fun a => spinSum 2 fun y => spike a ‖y - !₂[0, 0, -0.087]‖

def Claim (bound : ℝ) : Prop :=
  bound ≤ quantity
```

## Numerical facts

These assertions were checked in ball arithmetic. The proof assumes them, as the proposition `Facts` about exact real numbers, with their definitions in the namespace `Numerics`. A body of `...` stands for an array in the certificate.

```python
def al(i: Nat) -> Real: ...
def co(i: Nat, j: Nat, k: Nat) -> Real: ...
def cf(i: Nat, j: Nat, k: Nat) -> Real:
    return co(i,j,k)-co(j,i,k)
def ov(p: Real) -> Real:
    return pi/p*sqrt(pi/p)
def ee(p: Real, q: Real) -> Real:
    return ov(p+q)*(2*pi/(p*q/(p+q)))
def hh(a: Real, b: Real) -> Real:
    return (2*a*b+1.37**3)*(1.5/(a+b)*ov(a+b))-14*(2*pi/(a+b))+(0.49*1.37**3-3*1.37+71.457)*ov(a+b)
def el(a: Real, b: Real, c: Real, d: Real, e: Real, f: Real) -> Real:
    return (hh(a,d)*ov(b+e)+ee(a+d,b+e))*ov(c+f)+(hh(b,e)*ov(c+f)+ee(b+e,c+f))*ov(a+d)+(hh(c,f)*ov(a+d)+ee(c+f,a+d))*ov(b+e)
assert all(0<al(i) for i in range(10))
assert show(sum(cf(i,j,k)*cf(l,m,n)*el(al(i),al(j),al(k),al(l),al(m),al(n)) for i in range(10) for j in range(10) for k in range(10) for l in range(10) for m in range(10) for n in range(10)))<0
```

The certificate's arrays, by value or by size: al = [2.2, 5.0, 12.0, 32.0, 80.0, 210.0, 600.0, 2000.0, 8500.0, 56000.0]; co: 10 × 10 × 10.

The calls to `show` printed:

```text
[-0.0002845057856735796032531773 +/- 9.67e-31]
```

## Proof

Comments that start with `-->` or `/->` are Lean's own output: what is new in the first goal and its hypotheses before the next tactic, apart from very long entries. In them, … is a subterm that hasn't changed since that goal or hypothesis was last shown.

```lean
noncomputable section
open Real Filter Topology
abbrev X := Fin 3 → Space
def HI {α} [MeasureSpace α] (f : α → ℝ) (v : ℝ) : Prop := Integrable f ∧ ∫ x, f x = v
section
variable {α β : Type} [MeasureSpace α] [MeasureSpace β] {f g : α → ℝ} {u v : ℝ}
lemma hi (h : Integrable f) : HI f (∫ x, f x) := ⟨h,rfl⟩
lemma HI.add (h : HI f u) (k : HI g v) : HI (fun x => f x+g x) (u+v) := ⟨h.1.add k.1, by rw [integral_add h.1 k.1,h.2,k.2]⟩
lemma HI.mul (h : HI f u) (c : ℝ) : HI (fun x => c*f x) (c*u) := ⟨h.1.const_mul c, by rw [integral_const_mul,h.2]⟩
lemma HI.cg (h : HI f u) (k : ∀ x, f x=g x) (e : u=v) : HI g v := by rwa [← funext k,← e]
lemma HI.ae (h : HI f u) (k : HI g v) (e : ∀ᵐ x, f x≤g x) : u≤v := by
  rw [← h.2,← k.2]; exact integral_mono_ae h.1 k.1 e
lemma HI.le (h : HI f u) (k : HI g v) (e : ∀ x, f x≤g x) : u≤v := h.ae k (.of_forall e)
lemma HI.sum {ι} (s : Finset ι) {f : ι → α → ℝ} {v : ι → ℝ} (h : ∀ i∈s, HI (f i) (v i)) : HI (fun x => ∑ i∈s, f i x) (∑ i∈s, v i) := …  -- left out, as it's much like another proof
lemma HI.mp (h : HI f u) {T : β → α} (m : MeasurePreserving T) : HI (fun x => f (T x)) u :=
  ⟨m.integrable_comp_of_integrable h.1, by rw [← integral_map m.aemeasurable (by rw [m.map_eq]; exact h.1.1),m.map_eq,h.2]⟩
lemma HI.pr [SigmaFinite (volume : Measure α)] [SigmaFinite (volume : Measure β)] {g : β → ℝ} (h : HI f u) (k : HI g v) : HI (fun x : α×β => f x.1*g x.2) (u*v) :=
  ⟨h.1.mul_prod k.1, by rw [← h.2,← k.2]; exact integral_prod_mul f g⟩
lemma hip (h : ∫ x, f x=u) (p : 0<u) : HI f u := ⟨.of_integral_ne_zero (by linarith),h⟩
end
open Numerics
def ga (p : ℝ) (y : Space) := exp (-p*‖y‖^2)
lemma gam (p q y) : ga (p+q) y=ga p y*ga q y := by unfold ga; rw [← exp_add]; congr 1; ring
lemma rad {p : ℝ} (h : 0<p) (f : ℝ → ℝ) (n : ℕ) (e : ∀ r>0, r^2*f r=r^n) : HI (fun y => f ‖y‖*ga p y) (2*π*(p^(-((n+1)/2:ℝ))*Gamma ((n+1)/2))) := by
  refine hip ?_ (by positivity)
  --> ⊢ ∫ (x : Space), f ‖x‖ * ga p x = 2 * π * (p ^ (-((↑n + 1) / 2)) * Gamma ((↑n + 1) / 2))
  unfold ga
  --> ⊢ ∫ (x : Space), f ‖x‖ * rexp (-p * ‖x‖ ^ 2) = 2 * π * (p ^ (-((↑n + 1) / 2)) * Gamma ((↑n + 1) / 2))
  rw [integral_fun_norm_addHaar (volume : Measure Space) (fun r => f r*exp (-p*r^2)), setIntegral_congr_fun (g:=fun r : ℝ => r^(n:ℝ)*exp (-p*r^(2:ℝ))) measurableSet_Ioi (fun r hr => by simp [← e r hr,mul_assoc]), integral_rpow_mul_exp_neg_mul_rpow two_pos (by linarith [n.cast_nonneg (α:=ℝ)]) h, Measure.real, EuclideanSpace.volume_ball_fin_three,ENNReal.toReal_mul,ENNReal.toReal_ofReal (by positivity),neg_div]
  --> ⊢ Module.finrank ℝ Space • ((ENNReal.ofReal 1 ^ 3).toReal * (π * 4 / 3)) • (p ^ (-((↑n + 1) / 2)) * (1 / 2) * Gamma ((↑n + 1) / 2)) = …
  simp; /-> ⊢ 3 * (π * 4 / 3 * (p ^ (-((↑n + 1) / 2)) * 2⁻¹ * Gamma ((↑n + 1) / 2))) = … -/ ring
lemma g32 {p : ℝ} (h : 0<p) : 2*π*(p^(-(3/2:ℝ))*Gamma (3/2))=ov p := by
  rw [show (3/2:ℝ)=1/2+1 by norm_num,Gamma_add_one (by norm_num),Gamma_one_half_eq,rpow_neg h.le,rpow_add_one h.ne',← sqrt_eq_rpow,ov,sqrt_div pi_pos.le]; /-> ⊢ 2 * π * ((√p * p)⁻¹ * (1 / 2 * √π)) = π / p * (√π / √p) -/ ring
lemma g0 {p : ℝ} (h : 0<p) : HI (ga p) (ov p) := (rad h (fun _ => 1) 2 (by simp)).cg (by simp) (by rw [← g32 h]; /-> ⊢ 2 * π * (p ^ (-((↑2 + 1) / 2)) * Gamma ((↑2 + 1) / 2)) = 2 * π * (p ^ (-(3 / 2)) * Gamma (3 / 2)) -/ norm_num)
lemma g1 {p : ℝ} (h : 0<p) : HI (fun y => ‖y‖⁻¹*ga p y) (2*π/p) := (rad h (·⁻¹) 1 (by intro r _; field_simp)).cg (by simp) (by norm_num [rpow_neg_one]; /-> ⊢ 2 * π * p⁻¹ = 2 * π / p -/ ring)
lemma g2 {p : ℝ} (h : 0<p) : HI (fun y => ‖y‖^2*ga p y) (1.5/p*ov p) := (rad h (·^2) 4 (by intro r _; ring)).cg (by simp) (by
  --> ⊢ 2 * π * (p ^ (-((↑4 + 1) / 2)) * Gamma ((↑4 + 1) / 2)) = 1.5 / p * ov p
  rw [← g32 h,show (((4:ℕ):ℝ)+1)/2=3/2+1 by norm_num,Gamma_add_one (by norm_num),rpow_neg h.le,rpow_neg h.le,rpow_add_one h.ne']; /-> ⊢ 2 * π * ((p ^ (3 / 2) * p)⁻¹ * (3 / 2 * Gamma (3 / 2))) = 1.5 / p * (2 * π * ((p ^ (3 / 2))⁻¹ * Gamma (3 / 2))) -/ ring)
lemma ns (y : Space) : ‖y‖^2=y 0^2+y 1^2+y 2^2 := by simp [EuclideanSpace.norm_sq_eq,Fin.sum_univ_three]
lemma gee {p q : ℝ} (h : 0<p) (k : 0<q) : HI (fun y : Space×Space => ‖y.1-y.2‖⁻¹*(ga p y.1*ga q y.2)) (ee p q) := by
  have m : MeasurePreserving (fun y : Space×Space => (y.1,y.2+(p/(p+q))•y.1)) :=
    (MeasurePreserving.id volume).skew_product (g:=fun a b : Space => b+(p/(p+q))•a) (by fun_prop) (.of_forall fun a => map_add_right_eq_self _ _)
  refine ((((g1 (p:=p*q/(p+q)) (by positivity)).pr (g0 (add_pos h k))).mp m).mp (measurePreserving_sub_prod (volume : Measure Space) volume)).cg (fun y => ?_) (mul_comm _ _)
  --> y : Space × Space
  --> ⊢ ‖((y.1 - y.2, y.2).1, (y.1 - y.2, y.2).2 + (p / (p + q)) • (y.1 - y.2, y.2).1).1‖⁻¹ * ga (p * q / (p + q)) ((y.1 - y.2, y.2).1, (y.1 - y.2, y.2).2 + (p / (p + q)) • (y.1 - y.2, y.2).1).1 * ga (p + q) ((y.1 - y.2, y.2).1, (y.1 - y.2, y.2).2 + (p / (p + q)) • (y.1 - y.2, y.2).1).2 = …
  simp only [ga,mul_assoc,← exp_add,ns]; congr 2; simp; field_simp; ring
lemma tri {f : Space×Space → ℝ} {g : Space → ℝ} {u v} (h : HI f u) (k : HI g v) (i : Fin 3) : HI (fun x : X => f (x i,x (i+1))*g (x (i+2))) (u*v) := by
  have t {f : Space×Space → ℝ} (h : HI f u) (j : Fin 3) := (k.pr (h.mp (volume_preserving_finTwoArrow Space))).mp (volume_preserving_piFinSuccAbove (fun _ => Space) j)
  --> t : ∀ {f : Space × Space → ℝ}, HI f u → ∀ (j : Fin 3), HI (fun x => g ((MeasurableEquiv.piFinSuccAbove (fun x => Space) j) x).1 * f (MeasurableEquiv.finTwoArrow ((MeasurableEquiv.piFinSuccAbove (fun x => Space) j) x).2)) (v * u)
  fin_cases i
  --> ⊢ HI (fun x => f (x ((fun i => i) ⟨0, ⋯⟩), x ((fun i => i) ⟨0, ⋯⟩ + 1)) * g (x ((fun i => i) ⟨0, ⋯⟩ + 2))) (u * v)
  · exact (t h 2).cg (fun x => mul_comm _ _) (mul_comm _ _)
  --> ⊢ HI (fun x => f (x ((fun i => i) ⟨1, ⋯⟩), x ((fun i => i) ⟨1, ⋯⟩ + 1)) * g (x ((fun i => i) ⟨1, ⋯⟩ + 2))) (u * v)
  · exact (t h 0).cg (fun x => mul_comm _ _) (mul_comm _ _)
  --> ⊢ HI (fun x => f (x ((fun i => i) ⟨2, ⋯⟩), x ((fun i => i) ⟨2, ⋯⟩ + 1)) * g (x ((fun i => i) ⟨2, ⋯⟩ + 2))) (u * v)
  · exact (t (h.mp (T:=Prod.swap) Measure.measurePreserving_swap) 1).cg (fun x => mul_comm _ _) (mul_comm _ _)
def LI (f : X → ℝ) := ∀ g : X → ℝ, Continuous g → HasCompactSupport g → Integrable fun x => f x*g x
lemma li {f g : X → ℝ} {v} (h : HI (fun x => f x*g x) v) (c : Continuous g) (p : ∀ x, g x≠0) : LI f := by
  intro k a b
  --> k : X → ℝ;  a : Continuous k;  b : HasCompactSupport k  ⊢ Integrable (fun x => f x * k x) volume
  have d : Continuous fun x => k x*(g x)⁻¹ := a.mul (c.inv₀ p)
  obtain ⟨C,e⟩ := d.bounded_above_of_compact_support b.mul_right
  --> C : ℝ;  e : ∀ (x : X), ‖k x * (g x)⁻¹‖ ≤ C
  refine (h.1.bdd_mul d.aestronglyMeasurable (.of_forall e)).congr (.of_forall fun x => ?_)
  --> x : X  ⊢ (fun x => k x * (g x)⁻¹ * (f x * g x)) x = (fun x => f x * k x) x
  have := p x; dsimp only; /-> this : g x ≠ 0  ⊢ k x * (g x)⁻¹ * (f x * g x) = f x * k x -/ field_simp
lemma li1 (i c) : LI fun x => ‖x i-c‖⁻¹ :=
  li (g:=fun x => ga 1 (x i-c)*ga 1 (x (i+1))*ga 1 (x (i+2))) ((tri (((g1 one_pos).mp (measurePreserving_sub_right volume c)).pr (g0 one_pos)) (g0 one_pos) i).cg (fun x => by dsimp only; ring) rfl) (by unfold ga; fun_prop) (by simp [ga])
lemma li2 (i) : LI fun x => ‖x i-x (i+1)‖⁻¹ :=
  li (g:=fun x => ga 1 (x i)*ga 1 (x (i+1))*ga 1 (x (i+2))) ((tri (gee one_pos one_pos) (g0 one_pos) i).cg (fun x => by dsimp only; ring) rfl) (by unfold ga; fun_prop) (by simp [ga])
def cA : Space := !₂[0,0,-0.087]
def cB : Space := !₂[0,0,0.613]
lemma dAB : ‖cA-cB‖=0.7 := by
  rw [← sq_eq_sq₀ (norm_nonneg _) (by norm_num),ns]; simp [cA,cB]; /-> ⊢ (-87e-3 - 0.613) ^ 2 = 0.7 ^ 2 -/ norm_num
abbrev Mo := molecule 3 2 nuclei
def vv (y : Space) := -14*‖y-cA‖⁻¹-2*‖y-cB‖⁻¹
lemma pot (x : X) : Mo.potential x=∑ i, (vv (x i)+‖x i-x (i+1)‖⁻¹)+40 := by
  have e : nuclei=[(14,cA),(2,cB)] := rfl
  simp [molecule,e,coulomb,nuclearRepulsion,dAB,Fin.sum_univ_three,vv,show Finset.Iio (0:Fin 3)=∅ by decide,show Finset.Iio (1:Fin 3)={0} by decide,show Finset.Iio (2:Fin 3)={0,1} by decide,norm_sub_rev (x 1) (x 0),norm_sub_rev (x 2) (x 1)]; /-> ⊢ ‖x 0 - x 1‖⁻¹ + (‖x 2 - x 0‖⁻¹ + ‖x 1 - x 2‖⁻¹) - (14 / ‖x 0 - cA‖ + 2 / ‖x 0 - cB‖ + (14 / ‖x 1 - cA‖ + 2 / ‖x 1 - cB‖) + (14 / ‖x 2 - cA‖ + 2 / ‖x 2 - cB‖)) + 14 * 2 / 0.7 = -(14 * ‖x 0 - cA‖⁻¹) - 2 * ‖x 0 - cB‖⁻¹ + ‖x 0 - x 1‖⁻¹ + (-(14 * ‖x 1 - cA‖⁻¹) - 2 * ‖x 1 - cB‖⁻¹ + ‖x 1 - x 2‖⁻¹) + (-(14 * ‖x 2 - cA‖⁻¹) - 2 * ‖x 2 - cB‖⁻¹ + ‖x 2 - x 0‖⁻¹) + 40 -/ ring
notation "Sm" => ContDiff ℝ ((⊤:ℕ∞):WithTop ℕ∞)
def D (i k : Fin 3) (f : X → ℝ) (x : X) := fderiv ℝ f x (Pi.single i (EuclideanSpace.single k 1))
lemma kin (f x) : kinetic Mo.mass f x=∑ i, ∑ k, D i k f x^2/2 := by simp [kinetic,molecule,D]
section
variable {f g ψ : X → ℝ}
lemma df (h : Sm f) (x) : HasFDerivAt f (fderiv ℝ f x) x := (h.differentiable (by simp) x).hasFDerivAt
lemma Dc (h : Sm f) (i k) : Continuous (D i k f) := (h.continuous_fderiv (by simp)).clm_apply continuous_const
lemma Dm (h : Sm f) (l : Sm g) (i k x) : D i k (fun x => f x*g x) x=D i k f x*g x+f x*D i k g x := by
  unfold D; rw [((df h x).fun_mul (df l x)).fderiv]; simp; /-> ⊢ f x * (fderiv ℝ g x) (Pi.single i (EuclideanSpace.single k 1)) + g x * (fderiv ℝ f x) (Pi.single i (EuclideanSpace.single k 1)) = (fderiv ℝ f x) (Pi.single i (EuclideanSpace.single k 1)) * g x + f x * (fderiv ℝ g x) (Pi.single i (EuclideanSpace.single k 1)) -/ ring
lemma Do (h : Sm f) {F : ℝ → ℝ} {d x} (l : HasDerivAt F d (f x)) (i k) : D i k (fun x => F (f x)) x=d*D i k f x := by
  unfold D; erw [(l.comp_hasFDerivAt x (df h x)).fderiv]; /-> ⊢ (d • fderiv ℝ f x) (Pi.single i (EuclideanSpace.single k 1)) = d * (fderiv ℝ f x) (Pi.single i (EuclideanSpace.single k 1)) -/ simp
lemma Dsum {ι} (s : Finset ι) {f : ι → X → ℝ} (h : ∀ j, Sm (f j)) (i k x) : D i k (fun x => ∑ j∈s, f j x) x=∑ j∈s, D i k (f j) x := by
  unfold D; rw [fderiv_fun_sum fun j _ => (df (h j) x).differentiableAt]; /-> ⊢ (∑ i ∈ s, fderiv ℝ (f i) x) (Pi.single i (EuclideanSpace.single k 1)) = ∑ j ∈ s, (fderiv ℝ (f j) x) (Pi.single i (EuclideanSpace.single k 1)) -/ simp
lemma smq (i : Fin 3) (c : Space) : Sm fun x : X => ‖x i-c‖^2 := ContDiff.norm_sq ℝ (by fun_prop)
lemma Dq (i j k c x) : D j k (fun x => ‖x i-c‖^2) x=if i=j then 2*(x i k-c k) else 0 := by
  unfold D; rw [((hasFDerivAt_apply (𝕜:=ℝ) i x).sub_const c).norm_sq.fderiv]
  --> ⊢ (2 • (innerSL ℝ) (x i - c) ∘SL ContinuousLinearMap.proj i) (Pi.single j (EuclideanSpace.single k 1)) = …
  by_cases h : i=j <;> simp [h,EuclideanSpace.inner_single_right]
lemma Dy (i k) (c : ℝ) (x) : D i k (fun x => x i k-c) x=1 := by
  unfold D; erw [(((EuclideanSpace.proj k : Space →L[ℝ] ℝ).hasFDerivAt.comp x (hasFDerivAt_apply (𝕜:=ℝ) i x)).sub_const c).fderiv]; /-> ⊢ (EuclideanSpace.proj k ∘SL ContinuousLinearMap.proj i) (Pi.single i (EuclideanSpace.single k 1)) = 1 -/ simp
lemma ic (h : HasCompactSupport ψ) (c : Continuous f) (z : ∀ x, ψ x=0 → (∀ i k, D i k ψ x=0) → f x=0) : Integrable f :=
  c.integrable_of_hasCompactSupport (.intro h fun x n => z x (image_eq_zero_of_notMem_tsupport n) (by simp [D,fderiv_of_notMem_tsupport ℝ n]))
lemma Dz (h : Sm f) (c : HasCompactSupport f) (i k) : HI (D i k f) 0 := by
  have a : Integrable (D i k f) := ic c (Dc h i k) (by simp_all)
  have b : Integrable f := ic c h.continuous (by simp_all)
  refine ⟨a,?_⟩
  --> ⊢ ∫ (x : X), D i k f x = 0
  unfold D at *
  --> a : Integrable (fun x => (fderiv ℝ f x) (Pi.single i (EuclideanSpace.single k 1))) volume
  --> ⊢ ∫ (x : X), (fderiv ℝ f x) (Pi.single i (EuclideanSpace.single k 1)) = 0
  have := integral_mul_fderiv_eq_neg_fderiv_mul_of_integrable (μ:=volume) (f:=fun _ : X => (1:ℝ)) (g:=f) (v:=Pi.single i (EuclideanSpace.single k 1)) (by simp) (by simpa using a) (by simpa using b) (by simp) (fun x _ => (df h x).differentiableAt)
  --> this : ∫ (x : X), 1 * (fderiv ℝ f x) (Pi.single i (EuclideanSpace.single k 1)) = -∫ (x : X), (fderiv ℝ (fun x => 1) x) (Pi.single i (EuclideanSpace.single k 1)) * f x
  simpa using this
def S (a : ℝ) (c y : Space) := √(‖y-c‖^2+a^2)
def nn (a : ℝ) (c y : Space) (k : Fin 3) := (y k-c k)/S a c y
lemma S0 (c y) : S 0 c y=‖y-c‖ := by simp [S]
lemma Sr (a c y) : ‖y-c‖≤S a c y := le_sqrt_of_sq_le (by nlinarith)
lemma Sa (a c y) : a≤S a c y := le_sqrt_of_sq_le (by nlinarith)
lemma Sp {a} (h : 0<a) (c y) : 0<S a c y := h.trans_le (Sa ..)
lemma nsq (a c y) : ∑ k, nn a c y k^2=(‖y-c‖/S a c y)^2 := by simp [nn,div_pow,ns,Fin.sum_univ_three]; /-> ⊢ (y.ofLp 0 - c.ofLp 0) ^ 2 / S a c y ^ 2 + (y.ofLp 1 - c.ofLp 1) ^ 2 / S a c y ^ 2 + (y.ofLp 2 - c.ofLp 2) ^ 2 / S a c y ^ 2 = ((y.ofLp 0 - c.ofLp 0) ^ 2 + (y.ofLp 1 - c.ofLp 1) ^ 2 + (y.ofLp 2 - c.ofLp 2) ^ 2) / S a c y ^ 2 -/ ring
lemma nle (a c y) : ∑ k, nn a c y k^2≤1 := by
  rw [nsq]; /-> ⊢ (‖y - c‖ / S a c y) ^ 2 ≤ 1 -/ exact pow_le_one₀ (by unfold S; positivity) (div_le_one_of_le₀ (Sr ..) (sqrt_nonneg _))
def Dv (F G : ℝ → ℝ) := ∀ s>0, ContDiffAt ℝ (⊤:ℕ∞) F s ∧ HasDerivAt F (G s) s
lemma Ss {a} (h : 0<a) (c i) : Sm fun x : X => S a c (x i) := ((smq i c).add contDiff_const).sqrt fun x => by positivity
lemma Dv.sm {F G a} (d : Dv F G) (h : 0<a) (c i) : Sm fun x : X => F (S a c (x i)) :=
  contDiff_iff_contDiffAt.2 fun x => (d _ (Sp h c (x i))).1.comp x (Ss h c i).contDiffAt
lemma Dv.d {F G a} (d : Dv F G) (h : 0<a) (c i j k x) : D j k (fun x => F (S a c (x i))) x=if i=j then G (S a c (x i))*nn a c (x i) k else 0 := by
  rw [Do (Ss h c i) (d _ (Sp h c (x i))).2]
  --> ⊢ G (S a c (x i)) * D j k (fun x => S a c (x i)) x = if i = j then G (S a c (x i)) * nn a c (x i) k else 0
  have := Do (smq i c) (x:=x) (((hasDerivAt_id' _).add_const (a^2)).sqrt (by positivity)) j k
  --> this : D j k (fun x => √(‖x i - c‖ ^ 2 + a ^ 2)) x = 1 / (2 * √(‖x i - c‖ ^ 2 + a ^ 2)) * D j k (fun x => ‖x i - c‖ ^ 2) x
  unfold nn S; rw [this,Dq]; /-> ⊢ G √(‖x i - c‖ ^ 2 + a ^ 2) * (1 / (2 * √(‖x i - c‖ ^ 2 + a ^ 2)) * if i = j then 2 * ((x i).ofLp k - c.ofLp k) else 0) = if i = j then G √(‖x i - c‖ ^ 2 + a ^ 2) * (((x i).ofLp k - c.ofLp k) / √(‖x i - c‖ ^ 2 + a ^ 2)) else 0 -/ split_ifs <;> ring
def NN (a : ℝ) (c : Space) (i : Fin 3) (f : X → ℝ) (x : X) := ∑ k, nn a c (x i) k*D i k f x+(3-∑ k, nn a c (x i) k^2)*((S a c (x i))⁻¹*f x)
lemma Na (h : Sm f) (s : HasCompactSupport f) {a} (p : 0<a) (c i) : HI (NN a c i f) 0 := by
  have d : Dv (·⁻¹) (fun s => -(s^2)⁻¹) := fun s p => ⟨contDiffAt_inv ℝ p.ne',hasDerivAt_inv p.ne'⟩
  have y k : Sm fun x : X => x i k-c k := by fun_prop
  have e := d.sm p c i
  --> e : ContDiff ℝ ↑⊤ fun x => (S a c (x i))⁻¹
  refine (HI.sum .univ fun k _ => Dz (((y k).mul e).mul h) s.mul_left i k).cg (fun x => ?_) (by simp)
  --> x : X
  --> ⊢ ∑ i_1, D i i_1 (fun x => ((x i).ofLp i_1 - c.ofLp i_1) * (S a c (x i))⁻¹ * f x) x = NN a c i f x
  simp only [Dm ((y _).mul e) h,Dm (y _) e,Dy,d.d p,if_true,NN,nn,Fin.sum_univ_three]; ring
lemma aen (i : Fin 3) (c : Space) : ∀ᵐ x : X, 0<‖x i-c‖ := …  -- left out, as it's much like another proof
lemma N0 (h : Sm f) (s : HasCompactSupport f) (c i) : HI (NN 0 c i f) 0 := by
  have m a : AEStronglyMeasurable (NN a c i f) volume := by
    have := Dc h; have := h.continuous
    --> this✝ : ∀ (i k : Fin 3), Continuous (D i k f);  this : Continuous f
    apply Measurable.aestronglyMeasurable; unfold NN nn S; /-> ⊢ Measurable fun x => ∑ k, ((x i).ofLp k - c.ofLp k) / √(‖x i - c‖ ^ 2 + a ^ 2) * D i k f x + (3 - ∑ k, (((x i).ofLp k - c.ofLp k) / √(‖x i - c‖ ^ 2 + a ^ 2)) ^ 2) * ((√(‖x i - c‖ ^ 2 + a ^ 2))⁻¹ * f x) -/ fun_prop
  have I : Integrable fun x => ∑ k, 1*‖D i k f x‖+3*(‖x i-c‖⁻¹*‖f x‖) :=
    (integrable_finset_sum _ fun k _ => (Dz h s i k).1.norm.const_mul 1).add ((li1 i c _ h.continuous.norm s.norm).const_mul 3)
  have b a : ∀ᵐ x, ‖NN a c i f x‖≤∑ k, 1*‖D i k f x‖+3*(‖x i-c‖⁻¹*‖f x‖) := by
    filter_upwards [aen i c] with x p
    --> x : X;  p : 0 < ‖x i - c‖
    have l := nle a c (x i)
    --> l : ∑ k, nn a c (x i) k ^ 2 ≤ 1
    refine norm_add_le_of_le (norm_sum_le_of_le _ fun k m => norm_mul_le_of_le ?_ le_rfl) (norm_mul_le_of_le ?_ (norm_mul_le_of_le ?_ le_rfl))
    --> k : Fin 3;  m : k ∈ Finset.univ  ⊢ ‖nn a c (x i) k‖ ≤ 1
    · exact (sq_le_one_iff_abs_le_one _).1 ((Finset.single_le_sum (fun k _ => sq_nonneg (nn a c (x i) k)) m).trans l)
    --> ⊢ ‖3 - ∑ k, nn a c (x i) k ^ 2‖ ≤ 3
    · rw [norm_of_nonneg (by linarith)]; /-> ⊢ 3 - ∑ k, nn a c (x i) k ^ 2 ≤ 3 -/ exact sub_le_self _ (by positivity)
    --> ⊢ ‖(S a c (x i))⁻¹‖ ≤ ‖x i - c‖⁻¹
    · rw [norm_inv]; /-> ⊢ ‖S a c (x i)‖⁻¹ ≤ ‖x i - c‖⁻¹ -/ exact inv_anti₀ p ((Sr a _ _).trans (le_abs_self _))
  refine ⟨I.mono' (m 0) (b 0),?_⟩
  --> ⊢ ∫ (x : X), NN 0 c i f x = 0
  have t := continuousAt_of_dominated (x₀:=(0:ℝ)) (.of_forall m) (.of_forall b) I (by
    --> ⊢ ∀ᵐ (a : X), ContinuousAt (fun x => NN x c i f a) 0
    filter_upwards [aen i c] with x p
    --> x : X;  p : 0 < ‖x i - c‖  ⊢ ContinuousAt (fun x_1 => NN x_1 c i f x) 0
    have : S 0 c (x i)≠0 := by rw [S0]; /-> ⊢ ‖x i - c‖ ≠ 0 -/ exact p.ne'
    have : Continuous fun a => S a c (x i) := by unfold S; /-> ⊢ Continuous fun a => √(‖x i - c‖ ^ 2 + a ^ 2) -/ fun_prop
    simp only [NN,nn,Fin.sum_univ_three]; /-> ⊢ ContinuousAt (fun x_1 => ((x i).ofLp 0 - c.ofLp 0) / S x_1 c (x i) * D i 0 f x + ((x i).ofLp 1 - c.ofLp 1) / S x_1 c (x i) * D i 1 f x + ((x i).ofLp 2 - c.ofLp 2) / S x_1 c (x i) * D i 2 f x + (3 - ((((x i).ofLp 0 - c.ofLp 0) / S x_1 c (x i)) ^ 2 + (((x i).ofLp 1 - c.ofLp 1) / S x_1 c (x i)) ^ 2 + (((x i).ofLp 2 - c.ofLp 2) / S x_1 c (x i)) ^ 2)) * ((S x_1 c (x i))⁻¹ * f x)) 0 -/ fun_prop (disch:=assumption))
  --> t : ContinuousAt (fun x => ∫ (a : X), NN x c i f a ∂volume) 0
  exact tendsto_nhds_unique (t.tendsto.mono_left (nhdsWithin_le_nhds (s:=Set.Ioi 0))) (tendsto_const_nhds.congr' (eventually_nhdsWithin_of_forall fun a p => (Na h s p c i).2.symm))
lemma Dv.N {F G a} (d : Dv F G) (p : 0<a) (h : Sm ψ) (s : HasCompactSupport ψ) {b} (q : 0≤b) (c i) :
    HI (fun x => ∑ k, nn b c (x i) k*(G (S a cA (x i))*nn a cA (x i) k*ψ x^2+2*F (S a cA (x i))*ψ x*D i k ψ x)+(3-∑ k, nn b c (x i) k^2)/S b c (x i)*F (S a cA (x i))*ψ x^2) 0 := by
  have e := d.sm p cA i
  --> e : ContDiff ℝ ↑⊤ fun x => F (S a cA (x i))
  have : HI (NN b c i fun x => F (S a cA (x i))*ψ x*ψ x) 0 := by
    rcases q.eq_or_lt with rfl|q
    --> q : 0 ≤ 0  ⊢ HI (NN 0 c i fun x => F (S a cA (x i)) * ψ x * ψ x) 0
    exacts [N0 ((e.mul h).mul h) s.mul_left c i,Na ((e.mul h).mul h) s.mul_left q c i]
  refine this.cg (fun x => ?_) rfl
  --> x : X  ⊢ NN b c i (fun x => F (S a cA (x i)) * ψ x * ψ x) x = …
  simp only [NN,Dm (e.mul h) h,Dm e h,d.d p,if_true,Fin.sum_univ_three]; ring
def hd (i : Fin 3) (ψ : X → ℝ) (x : X) := ∑ k, D i k ψ x^2/2+vv (x i)*ψ x^2
lemma cs2 (s : HasCompactSupport ψ) : HasCompactSupport fun x => ψ x^2 := s.comp_left (g:=(·^2)) (by simp)
lemma mI (h : Sm ψ) (s : HasCompactSupport ψ) (c : Continuous g) : HI (fun x => g x*ψ x^2) (mean g ψ) := hi (ic s (c.mul (h.continuous.pow 2)) (by simp_all))
lemma hdI (h : Sm ψ) (s : HasCompactSupport ψ) (c : Continuous g) (i) : Integrable fun x => g x*hd i ψ x := by
  have := Dc h; have := h.continuous
  --> this✝ : ∀ (i k : Fin 3), Continuous (D i k ψ);  this : Continuous ψ
  have a := hi (ic s (f:=fun x => g x*∑ k, D i k ψ x^2/2) (by fun_prop) (by intro x a b; /-> x : X;  a : ψ x = 0;  b : ∀ (i k : Fin 3), D i k ψ x = 0  ⊢ g x * ∑ k, D i k ψ x ^ 2 / 2 = 0 -/ simp [b]))
  --> a : HI (fun x => g x * ∑ k, D i k ψ x ^ 2 / 2) (∫ (x : X), g x * ∑ k, D i k ψ x ^ 2 / 2)
  have b z := hi (li1 i z (fun x => g x*ψ x^2) (by fun_prop) (cs2 s).mul_left)
  --> b : ∀ (z : Space), HI (fun x => (fun x => ‖x i - z‖⁻¹) x * (g x * ψ x ^ 2)) (∫ (x : X), (fun x => ‖x i - z‖⁻¹) x * (g x * ψ x ^ 2))
  exact (((a.add ((b cA).mul (-14))).add ((b cB).mul (-2))).cg (fun x => by unfold hd vv; ring) rfl).1
lemma hdJ (h : Sm ψ) (s : HasCompactSupport ψ) (i) : HI (hd i ψ) (∫ x, hd i ψ x) := hi (by simpa using hdI h s (continuous_const (y:=1)) i)
lemma nI (h : Sm ψ) (s : HasCompactSupport ψ) : HI (fun x => ψ x^2) (∫ x, ψ x^2) := hi (ic s (h.continuous.pow 2) (by simp_all))
def ed (ψ : X → ℝ) (x : X) := kinetic Mo.mass ψ x+Mo.potential x*ψ x^2
lemma ede (ψ x) : ed ψ x=∑ i, (hd i ψ x+‖x i-x (i+1)‖⁻¹*ψ x^2)+40*ψ x^2 := by
  simp only [ed,kin,pot,hd,Fin.sum_univ_three]; ring
lemma edl (ψ x i) : hd i ψ x+hd (i+1) ψ x+hd (i+2) ψ x+40*ψ x^2≤ed ψ x := by
  have : 0≤∑ i, ‖x i-x (i+1)‖⁻¹*ψ x^2 := by positivity
  have e : hd i ψ x+hd (i+1) ψ x+hd (i+2) ψ x=∑ i, hd i ψ x := by fin_cases i <;> simp [Fin.sum_univ_three] <;> ring
  rw [ede,Finset.sum_add_distrib]; /-> ⊢ … ≤ ∑ x_1, hd x_1 ψ x + ∑ x_1, ‖x x_1 - x (x_1 + 1)‖⁻¹ * ψ x ^ 2 + 40 * ψ x ^ 2 -/ linarith
lemma eI (h : Sm ψ) (s : HasCompactSupport ψ) : HI (ed ψ) (Mo.energy ψ) :=
  hi (((HI.sum .univ fun i _ => (hdJ h s i).add (hi (li2 i _ (h.pow 2).continuous (cs2 s)))).add ((nI h s).mul 40)).cg (fun x => (ede ψ x).symm) rfl).1
def LB (E : ℝ) := ∀ ψ, Mo.IsState ψ → E≤Mo.energy ψ
def qd (E : ℝ) (ψ : X → ℝ) (x : X) := ed ψ x+(-E)*ψ x^2
lemma qI (h : Sm ψ) (s : HasCompactSupport ψ) (E) : HI (qd E ψ) (Mo.energy ψ+(-E)*∫ x, ψ x^2) := (eI h s).add ((nI h s).mul _)
lemma qm (l : Sm g) (h : Sm ψ) (E x) : qd E (fun x => g x*ψ x) x=g x^2*qd E ψ x+∑ i, ∑ k, (g x*D i k g x*(ψ x*D i k ψ x)+D i k g x^2*(ψ x^2/2)) := by
  simp only [qd,ed,kin,Dm l h,Fin.sum_univ_three]; ring
lemma LB.q {E} (l : LB E) (h : Sm ψ) (s : HasCompactSupport ψ) (p : Pauli 2 ψ) : 0≤∫ x, qd E ψ x := by
  rcases (integral_nonneg (μ:=volume) (f:=fun x => ψ x^2) fun x => sq_nonneg _).eq_or_lt with z|z
  --> z : 0 = ∫ (x : X), ψ x ^ 2
  · have := ((h.pow 2).continuous.ae_eq_iff_eq volume continuous_zero).1 ((integral_eq_zero_iff_of_nonneg (fun x => sq_nonneg _) (nI h s).1).1 z.symm)
    --> this : (fun x => ψ x ^ 2) = 0
    have e : ψ=fun _ => 0 := funext fun x => by simpa using congrFun this x
    --> e : ψ = fun x => 0
    simp [e,qd,ed,kinetic]
  --> z : 0 < ∫ (x : X), ψ x ^ 2
  · obtain ⟨c,e⟩ : ∃ c : ℝ, c^2=(∫ x, ψ x^2)⁻¹ := ⟨_,sq_sqrt (by positivity)⟩
    have t : Mo.IsState fun x => c*ψ x := ⟨contDiff_const.mul h,s.mul_left,fun i j a b x => by simp [p i j a b x],by simp only [mul_pow,integral_const_mul,e]; /-> ⊢ (∫ (x : X), ψ x ^ 2)⁻¹ * ∫ (a : Fin 3 → Space), ψ a ^ 2 = 1 -/ exact inv_mul_cancel₀ z.ne'⟩
    have a := (qI t.1 t.2.1 E).2
    --> a : ∫ (x : X), qd E (fun x => c * ψ x) x = (Mo.energy fun x => c * ψ x) + -E * ∫ (x : X), (c * ψ x) ^ 2
    rw [t.2.2.2] at a
    --> a : ∫ (x : X), qd E (fun x => c * ψ x) x = (Mo.energy fun x => c * ψ x) + -E * 1
    simp [qm contDiff_const h,D,integral_const_mul,e] at a
    --> a : (∫ (x : X), ψ x ^ 2)⁻¹ * ∫ (a : X), qd E ψ a = (Mo.energy fun x => c * ψ x) + -E
    exact nonneg_of_mul_nonneg_right (by rw [a]; linarith [l _ t]) (inv_pos.2 z)
lemma LB.cut {E} (l : LB E) (h : Sm ψ) (p : Pauli 2 ψ) (a : Integrable (qd E ψ)) (b : Integrable fun x => ψ x^2) (c : Integrable (kinetic Mo.mass ψ)) : 0≤∫ x, qd E ψ x := by
  let B : ContDiffBump (0:Space) := ⟨1,2,one_pos,one_lt_two⟩
  let g : X → ℝ := fun x => ∏ i, B (x i)
  have gs : Sm g := contDiff_prod fun i _ => B.contDiff.comp (by fun_prop)
  have gc : HasCompactSupport g := .intro (isCompact_univ_pi fun _ => B.hasCompactSupport) fun x n => by
    --> x : X;  n : x ∉ Set.univ.pi fun x => tsupport ↑B  ⊢ g x = 0
    obtain ⟨i,n⟩ := not_forall.1 (mt Set.mem_univ_pi.2 n)
    --> i : Fin 3;  n : x i ∉ tsupport ↑B
    exact Finset.prod_eq_zero (Finset.mem_univ i) (image_eq_zero_of_notMem_tsupport n)
  have g0 : g 0=1 := by simp [g,B.one_of_mem_closedBall (x:=0) (by simp [B])]
  have gp (t : ℝ) (x : X) (e : Equiv.Perm (Fin 3)) : g (t•(x∘e))=g (t•x) := Equiv.prod_comp e fun i => B (t•x i)
  clear_value g
  have ts (t : ℝ) : Sm fun x => g (t•x) := by fun_prop
  have dt (t : ℝ) i k x : D i k (fun x => g (t•x)) x=t*D i k g (t•x) := by
    unfold D; erw [((df gs (t•x)).comp x ((hasFDerivAt_id x).const_smul t)).fderiv]; /-> ⊢ (fderiv ℝ g (t • x) ∘SL (t • ContinuousLinearMap.id ℝ X)) (Pi.single i (EuclideanSpace.single k 1)) = t * (fderiv ℝ g (t • x)) (Pi.single i (EuclideanSpace.single k 1)) -/ simp
  obtain ⟨C,hC⟩ := gs.continuous.bounded_above_of_compact_support gc
  --> C : ℝ;  hC : ∀ (x : X), ‖g x‖ ≤ C
  choose K hK using fun i k => (Dc gs i k).bounded_above_of_compact_support (gc.fderiv_apply ℝ _)
  --> K : Fin 3 → Fin 3 → ℝ;  hK : ∀ (i k : Fin 3) (x : X), ‖D i k g x‖ ≤ K i k
  have J i k : Integrable fun x => ψ x*D i k ψ x := (b.add c).mono' (h.continuous.mul (Dc h i k)).aestronglyMeasurable (.of_forall fun x => by
    --> i k : Fin 3;  x : X  ⊢ ‖ψ x * D i k ψ x‖ ≤ ((fun x => ψ x ^ 2) + kinetic Mo.mass ψ) x
    have : D i k ψ x^2/2≤kinetic Mo.mass ψ x := by
      rw [kin,← Fintype.sum_prod_type']; /-> ⊢ D i k ψ x ^ 2 / 2 ≤ ∑ x_1, D x_1.1 x_1.2 ψ x ^ 2 / 2 -/ exact Finset.single_le_sum (f:=fun z : Fin 3×Fin 3 => D z.1 z.2 ψ x^2/2) (fun _ _ => by positivity) (Finset.mem_univ (i,k))
    rw [norm_eq_abs,abs_le,Pi.add_apply]; /-> ⊢ -(ψ x ^ 2 + kinetic Mo.mass ψ x) ≤ ψ x * D i k ψ x ∧ ψ x * D i k ψ x ≤ ψ x ^ 2 + kinetic Mo.mass ψ x -/ constructor <;> nlinarith [sq_nonneg (ψ x+D i k ψ x),sq_nonneg (ψ x-D i k ψ x),sq_nonneg (ψ x)])
  have := Dc h; have := Dc gs; have := h.continuous; have := gs.continuous
  --> this✝² : ∀ (i k : Fin 3), Continuous (D i k ψ);  this✝¹ : ∀ (i k : Fin 3), Continuous (D i k g)
  --> this✝ : Continuous ψ;  this : Continuous g
  have t : ContinuousAt (fun t : ℝ => ∫ x, qd E (fun x => g (t•x)*ψ x) x) 0 := by
    simp only [qm (ts _) h,dt]
    --> ⊢ ContinuousAt (fun t => ∫ (x : X), g (t • x) ^ 2 * qd E ψ x + ∑ x_1, ∑ x_2, (g (t • x) * (t * D x_1 x_2 g (t • x)) * (ψ x * D x_1 x_2 ψ x) + (t * D x_1 x_2 g (t • x)) ^ 2 * (ψ x ^ 2 / 2))) 0
    refine continuousAt_of_dominated (bound:=fun x => C*C*‖qd E ψ x‖+∑ i, ∑ k, (C*(1*K i k)*‖ψ x*D i k ψ x‖+(1*K i k)*(1*K i k)*‖ψ x^2/2‖)) (.of_forall fun t => ?_) ?_ ?_ (.of_forall fun x => Continuous.continuousAt (by fun_prop))
    --> t : ℝ  ⊢ AEStronglyMeasurable (fun x => …) volume
    · exact ((Continuous.aestronglyMeasurable (by fun_prop)).fun_mul a.1).fun_add (Continuous.aestronglyMeasurable (by fun_prop))
    --> ⊢ ∀ᶠ (x : ℝ) in 𝓝 0, ∀ᵐ (a : X), ‖g (x • a) ^ 2 * qd E ψ a + ∑ x_1, ∑ x_2, (g (x • a) * (x * D x_1 x_2 g (x • a)) * (ψ a * D x_1 x_2 ψ a) + (x * D x_1 x_2 g (x • a)) ^ 2 * (ψ a ^ 2 / 2))‖ ≤ C * C * ‖qd E ψ a‖ + ∑ i, ∑ k, (C * (1 * K i k) * ‖ψ a * D i k ψ a‖ + 1 * K i k * (1 * K i k) * ‖ψ a ^ 2 / 2‖)
    · filter_upwards [Metric.closedBall_mem_nhds (0:ℝ) one_pos] with t m
      --> t : ℝ;  m : t ∈ Metric.closedBall 0 1
      --> ⊢ ∀ᵐ (a : X), ‖g (t • a) ^ 2 * qd E ψ a + ∑ x, ∑ x_1, (g (t • a) * (t * D x x_1 g (t • a)) * (ψ a * D x x_1 ψ a) + (t * D x x_1 g (t • a)) ^ 2 * (ψ a ^ 2 / 2))‖ ≤ …
      refine .of_forall fun x => ?_
      --> x : X
      --> ⊢ ‖g (t • x) ^ 2 * qd E ψ x + ∑ x_1, ∑ x_2, (g (t • x) * (t * D x_1 x_2 g (t • x)) * (ψ x * D x_1 x_2 ψ x) + (t * D x_1 x_2 g (t • x)) ^ 2 * (ψ x ^ 2 / 2))‖ ≤ C * C * ‖qd E ψ x‖ + ∑ i, ∑ k, (C * (1 * K i k) * ‖ψ x * D i k ψ x‖ + 1 * K i k * (1 * K i k) * ‖ψ x ^ 2 / 2‖)
      have u i k := norm_mul_le_of_le (mem_closedBall_zero_iff.1 m) (hK i k (t•x))
      --> u : ∀ (i k : Fin 3), ‖t * D i k g (t • x)‖ ≤ 1 * K i k
      have q {a b : ℝ} (h : ‖a‖≤b) : ‖a^2‖≤b*b := by rw [sq]; /-> ⊢ ‖a * a‖ ≤ b * b -/ exact norm_mul_le_of_le h h
      exact norm_add_le_of_le (norm_mul_le_of_le (q (hC _)) le_rfl) (norm_sum_le_of_le _ fun i _ => norm_sum_le_of_le _ fun k _ => norm_add_le_of_le (norm_mul_le_of_le (norm_mul_le_of_le (hC _) (u i k)) le_rfl) (norm_mul_le_of_le (q (u i k)) le_rfl))
    --> ⊢ Integrable (fun x => C * C * ‖qd E ψ x‖ + ∑ i, ∑ k, (C * (1 * K i k) * ‖ψ x * D i k ψ x‖ + 1 * K i k * (1 * K i k) * ‖ψ x ^ 2 / 2‖)) volume
    · exact (a.norm.const_mul _).add (integrable_finset_sum _ fun i _ => integrable_finset_sum _ fun k _ => ((J i k).norm.const_mul _).add ((b.div_const 2).norm.const_mul _))
  have t := t.tendsto
  --> t : Tendsto … (𝓝 0) (𝓝 (∫ (x : X), qd E (fun x => g (0 • x) * ψ x) x))
  simp only [zero_smul,g0,one_mul] at t
  --> t : Tendsto (fun t => ∫ (x : X), qd E (fun x => g (t • x) * ψ x) x) (𝓝 0) (𝓝 (∫ (x : X), qd E (fun x => ψ x) x))
  refine ge_of_tendsto (t.mono_left (nhdsWithin_le_nhds (s:=Set.Ioi 0))) (eventually_nhdsWithin_of_forall fun t m => ?_)
  --> t : ℝ;  m : t ∈ Set.Ioi 0  ⊢ 0 ≤ ∫ (x : X), qd E (fun x => g (t • x) * ψ x) x
  exact l.q ((ts t).mul h) (gc.comp_smul (ne_of_gt m)).mul_right fun i j a b x => by simp only [gp,p i j a b x,mul_neg]
end
def GG (a : Fin 3 → ℝ) (c : ℝ) (x : X) := c*exp (∑ i, -a i*‖x i-cA‖^2)
lemma Gs0 (a : Fin 3 → ℝ) : Sm fun x : X => ∑ i, -a i*‖x i-cA‖^2 := ContDiff.sum fun i _ => contDiff_const.mul (smq i cA)
lemma Gs (a c) : Sm (GG a c) := contDiff_const.mul (Gs0 a).exp
lemma GD (a c i k x) : D i k (GG a c) x= -2*a i*(x i k-cA k)*GG a c x := by
  unfold GG
  --> ⊢ D i k (fun x => c * rexp (∑ i, -a i * ‖x i - cA‖ ^ 2)) x = … * (c * rexp (∑ i, -a i * ‖x i - cA‖ ^ 2))
  rw [Do (Gs0 a) ((hasDerivAt_exp _).const_mul c),Dsum _ fun j => contDiff_const.mul (smq j cA)]
  --> ⊢ … * ∑ j, D i k (fun x => -a j * ‖x j - cA‖ ^ 2) x = …
  simp only [Dm contDiff_const (smq _ cA),Dq]; simp [D]; /-> ⊢ c * rexp (-∑ x_1, a x_1 * ‖x x_1 - cA‖ ^ 2) * (a i * (2 * ((x i).ofLp k - cA.ofLp k))) = 2 * a i * ((x i).ofLp k - cA.ofLp k) * (c * rexp (-∑ x_1, a x_1 * ‖x x_1 - cA‖ ^ 2)) -/ ring
lemma GGm (a b c d x i) : GG a c x*GG b d x=c*d*(ga (a i+b i) (x i-cA)*ga (a (i+1)+b (i+1)) (x (i+1)-cA)*ga (a (i+2)+b (i+2)) (x (i+2)-cA)) := by
  simp only [gam]; simp only [GG,ga,Fin.sum_univ_three,exp_add]; fin_cases i <;> simp <;> ring
lemma gz {p : ℝ} (h : 0<p) : HI (fun y : Space => y 2*ga p y) 0 := by
  constructor
  --> ⊢ Integrable (fun y => y.ofLp 2 * ga p y) volume
  · refine ((g0 h).add (g2 h)).1.mono' (Continuous.aestronglyMeasurable (by unfold ga; fun_prop)) (.of_forall fun y => ?_)
    --> y : Space  ⊢ ‖y.ofLp 2 * ga p y‖ ≤ ga p y + ‖y‖ ^ 2 * ga p y
    have q : 0<ga p y := exp_pos _
    have : ‖y 2‖≤1+‖y‖^2 := by nlinarith [PiLp.norm_apply_le y 2,sq_nonneg (‖y‖-1),norm_nonneg y]
    rw [norm_mul,norm_of_nonneg q.le]; /-> ⊢ ‖y.ofLp 2‖ * ga p y ≤ ga p y + ‖y‖ ^ 2 * ga p y -/ nlinarith
  --> ⊢ ∫ (x : Space), (fun y => y.ofLp 2 * ga p y) x = 0
  · have := integral_neg_eq_self (fun y : Space => y 2*ga p y) volume
    --> this : ∫ (x : Space), (-x).ofLp 2 * ga p (-x) = ∫ (x : Space), x.ofLp 2 * ga p x
    have e y : ga p (-y)=ga p y := by simp [ga]
    simp [e,integral_neg] at this; /-> this : -∫ (a : Space), a.ofLp 2 * ga p a = ∫ (x : Space), x.ofLp 2 * ga p x -/ linarith
def vu (y : Space) := -14*‖y‖⁻¹+1.37^3*(‖y‖^2-1.4*y 2+0.49)-3*1.37+71.457
lemma vul (y) (p : 0<‖y-cB‖) : vv y+71.457≤vu (y-cA) := by
  have e : ‖y-cA‖^2-1.4*(y-cA) 2+0.49=‖y-cB‖^2 := by simp [ns,cA,cB]; /-> ⊢ y.ofLp 0 ^ 2 + y.ofLp 1 ^ 2 + (y.ofLp 2 + 87e-3) ^ 2 - 1.4 * (y.ofLp 2 + 87e-3) + 0.49 = y.ofLp 0 ^ 2 + y.ofLp 1 ^ 2 + (y.ofLp 2 - 0.613) ^ 2 -/ ring
  rw [vu,e,vv]
  --> ⊢ -14 * ‖y - cA‖⁻¹ - 2 * ‖y - cB‖⁻¹ + 71.457 ≤ -14 * ‖y - cA‖⁻¹ + 1.37 ^ 3 * ‖y - cB‖ ^ 2 - 3 * 1.37 + 71.457
  generalize ‖y-cB‖=r at p
  --> r : ℝ;  p : 0 < r
  --> ⊢ -14 * ‖y - cA‖⁻¹ - 2 * r⁻¹ + 71.457 ≤ -14 * ‖y - cA‖⁻¹ + 1.37 ^ 3 * r ^ 2 - 3 * 1.37 + 71.457
  have : 0≤(1.37*r-1)^2*(1.37*r+2)/r := by positivity
  have : (1.37*r-1)^2*(1.37*r+2)/r=1.37^3*r^2-3*1.37+2*r⁻¹ := by field_simp; /-> ⊢ (1.37 * r - 1) ^ 2 * (1.37 * r + 2) = 1.37 * r * (1.37 ^ 2 * r ^ 2 - 3) + 2 -/ ring
  linarith
def VU (x : X) := ∑ i, (vu (x i-cA)+‖x i-x (i+1)‖⁻¹)
def kk (f g : X → ℝ) (x : X) := ∑ i, ∑ k, D i k f x*D i k g x/2
lemma pair {a b : Fin 3 → ℝ} (c d) (p : ∀ i, 0<a i+b i) : Integrable (fun x => GG a c x*GG b d x) ∧ Integrable (kk (GG a c) (GG b d)) ∧ HI (fun x => kk (GG a c) (GG b d) x+VU x*(GG a c x*GG b d x)) (c*d*el (a 0) (a 1) (a 2) (b 0) (b 1) (b 2)) := by
  have T {f u} (i) (h : HI f u) := ((tri h (g0 (p (i+2))) i).mp (measurePreserving_sub_right volume (fun _ => cA : X))).mul (c*d)
  --> T : ∀ {f : Space × Space → ℝ} {u : ℝ} (i : Fin 3), HI f u → HI (fun x => c * d * (f ((x - fun x => cA) i, (x - fun x => cA) (i + 1)) * ga (a (i + 2) + b (i + 2)) ((x - fun x => cA) (i + 2)))) (c * d * (u * ov (a (i + 2) + b (i + 2))))
  have K := (HI.sum .univ fun i _ => (T i ((g2 (p i)).pr (g0 (p (i+1))))).mul (2*a i*b i)).cg (g:=kk (GG a c) (GG b d)) (fun x => Finset.sum_congr rfl fun i _ => by
    --> x : X;  i : Fin 3;  x✝ : i ∈ Finset.univ
    --> ⊢ 2 * a i * b i * (c * d * (‖((x - fun x => cA) i, (x - fun x => cA) (i + 1)).1‖ ^ 2 * ga (a i + b i) ((x - fun x => cA) i, (x - fun x => cA) (i + 1)).1 * ga (a (i + 1) + b (i + 1)) ((x - fun x => cA) i, (x - fun x => cA) (i + 1)).2 * ga (a (i + 2) + b (i + 2)) ((x - fun x => cA) (i + 2)))) = ∑ k, D i k (GG a c) x * D i k (GG b d) x / 2
    simp only [GD,Fin.sum_univ_three,Pi.sub_apply,ns,PiLp.sub_apply]
    linear_combination (-2*a i*b i*((x i 0-cA 0)^2+(x i 1-cA 1)^2+(x i 2-cA 2)^2))*GGm a b c d x i) rfl
  --> K : HI (kk (GG a c) (GG b d)) (∑ i, 2 * a i * b i * (c * d * (1.5 / (a i + b i) * ov (a i + b i) * ov (a (i + 1) + b (i + 1)) * ov (a (i + 2) + b (i + 2)))))
  have U i := ((((g1 (p i)).mul (-14)).add (((g2 (p i)).add ((gz (p i)).mul (-1.4))).mul (1.37^3))).add ((g0 (p i)).mul (0.49*1.37^3-3*1.37+71.457)))
  --> U : ∀ (i : Fin 3), HI (fun x => -14 * (‖x‖⁻¹ * ga (a i + b i) x) + 1.37 ^ 3 * (‖x‖ ^ 2 * ga (a i + b i) x + -1.4 * (x.ofLp 2 * ga (a i + b i) x)) + (0.49 * 1.37 ^ 3 - 3 * 1.37 + 71.457) * ga (a i + b i) x) (-14 * (2 * π / (a i + b i)) + 1.37 ^ 3 * (1.5 / (a i + b i) * ov (a i + b i) + -1.4 * 0) + (0.49 * 1.37 ^ 3 - 3 * 1.37 + 71.457) * ov (a i + b i))
  refine ⟨((T 0 ((g0 (p 0)).pr (g0 (p (0+1))))).cg (fun x => (GGm a b c d x 0).symm) rfl).1,K.1,(K.add (HI.sum .univ fun i _ => T i (((U i).pr (g0 (p (i+1)))).add (gee (p i) (p (i+1)))))).cg (fun x => ?_) ?_⟩
  --> x : X  ⊢ (long)
  · rw [VU,Finset.sum_mul]; congr 1; refine Finset.sum_congr rfl fun i _ => ?_
    --> i : Fin 3;  x✝ : i ∈ Finset.univ  ⊢ (long)
    simp only [GGm a b c d x i,vu,Pi.sub_apply,sub_sub_sub_cancel_right]; ring
  --> ⊢ ∑ i, 2 * a i * b i * (c * d * (1.5 / (a i + b i) * ov (a i + b i) * ov (a (i + 1) + b (i + 1)) * ov (a (i + 2) + b (i + 2)))) + ∑ i, c * d * (((-14 * (2 * π / (a i + b i)) + 1.37 ^ 3 * (1.5 / (a i + b i) * ov (a i + b i) + -1.4 * 0) + (0.49 * 1.37 ^ 3 - 3 * 1.37 + 71.457) * ov (a i + b i)) * ov (a (i + 1) + b (i + 1)) + ee (a i + b i) (a (i + 1) + b (i + 1))) * ov (a (i + 2) + b (i + 2))) = c * d * …
  · simp only [Fin.sum_univ_three,Fin.reduceAdd,el,hh]; ring
lemma LB.up {E} (l : LB E) (F : Facts) : E≤ -174.371 := by
  by_contra! n
  --> n : -174.371 < E  ⊢ False
  let R := Finset.range 10
  let s := R×ˢR×ˢR
  let a (t : ℕ×ℕ×ℕ) := ![al t.1,al t.2.1,al t.2.2]
  let c (t : ℕ×ℕ×ℕ) := cf t.1 t.2.1 t.2.2
  have ap t (m : t∈s) i : 0<a t i := by
    simp only [s,R,Finset.mem_product,Finset.mem_range] at m
    --> m : t.1 < 10 ∧ t.2.1 < 10 ∧ t.2.2 < 10
    fin_cases i; /-> ⊢ 0 < a t ((fun i => i) ⟨0, ⋯⟩) -/ exacts [F.1 _ m.1,F.1 _ m.2.1,F.1 _ m.2.2]
  have P t m u n := pair (c t) (c u) fun i => add_pos (ap t m i) (ap u n i)
  --> P : ∀ t ∈ s, ∀ u ∈ s, Integrable (fun x => GG (a t) (c t) x * GG (a u) (c u) x) volume ∧ Integrable (kk (GG (a t) (c t)) (GG (a u) (c u))) volume ∧ HI (fun x => kk (GG (a t) (c t)) (GG (a u) (c u)) x + VU x * (GG (a t) (c t) x * GG (a u) (c u) x)) (c t * c u * el (a t 0) (a t 1) (a t 2) (a u 0) (a u 1) (a u 2))
  have ng : ∑ t∈s, ∑ u∈s, c t*c u*el (a t 0) (a t 1) (a t 2) (a u 0) (a u 1) (a u 2)<0 := by
    simp only [s,Finset.sum_product]; /-> ⊢ ∑ x ∈ R, ∑ x_1 ∈ R, ∑ y ∈ R, ∑ x_2 ∈ R, ∑ x_3 ∈ R, ∑ y_1 ∈ R, c (x, x_1, y) * c (x_2, x_3, y_1) * el (a (x, x_1, y) 0) (a (x, x_1, y) 1) (a (x, x_1, y) 2) (a (x_2, x_3, y_1) 0) (a (x_2, x_3, y_1) 1) (a (x_2, x_3, y_1) 2) < 0 -/ exact F.2.1
  have w (x : X) : ∑ t∈s, GG (a t) (c t) (x∘Equiv.swap 0 1)= -∑ t∈s, GG (a t) (c t) x := by
    simp only [s,Finset.sum_product,← Finset.sum_neg_distrib]; rw [Finset.sum_comm]
    --> ⊢ ∑ y ∈ R, ∑ x_1 ∈ R, ∑ y_1 ∈ R, GG (a (x_1, y, y_1)) (c (x_1, y, y_1)) (x ∘ ⇑(Equiv.swap 0 1)) = ∑ x_1 ∈ R, ∑ x_2 ∈ R, ∑ x_3 ∈ R, -GG (a (x_1, x_2, x_3)) (c (x_1, x_2, x_3)) x
    refine Finset.sum_congr rfl fun i _ => Finset.sum_congr rfl fun j _ => Finset.sum_congr rfl fun k _ => ?_
    --> i : ℕ;  x✝² : i ∈ R;  j : ℕ;  x✝¹ : j ∈ R;  k : ℕ;  x✝ : k ∈ R
    --> ⊢ GG (a (j, i, k)) (c (j, i, k)) (x ∘ ⇑(Equiv.swap 0 1)) = -GG (a (i, j, k)) (c (i, j, k)) x
    simp [GG,a,c,cf,Fin.sum_univ_three,Equiv.swap_apply_def,exp_add]; /-> ⊢ (co j i k - co i j k) * (rexp (-(al k * ‖x 2 - cA‖ ^ 2)) * (rexp (-(al i * ‖x 0 - cA‖ ^ 2)) * rexp (-(al j * ‖x 1 - cA‖ ^ 2)))) = -((co i j k - co j i k) * (rexp (-(al k * ‖x 2 - cA‖ ^ 2)) * (rexp (-(al j * ‖x 1 - cA‖ ^ 2)) * rexp (-(al i * ‖x 0 - cA‖ ^ 2))))) -/ ring
  clear_value s a c
  let ψ := fun x => ∑ t∈s, GG (a t) (c t) x
  have h : Sm ψ := ContDiff.sum fun t _ => Gs _ _
  have p : Pauli 2 ψ := by
    intro i j u v x
    --> i j : Fin 3;  u : i ≠ j;  v : ↑i < 2 ↔ ↑j < 2;  x : Fin 3 → Space  ⊢ ψ (x ∘ ⇑(Equiv.swap i j)) = -ψ x
    rw [(by decide : ∀ i j : Fin 3, i≠j → (i.val<2↔j.val<2) → Equiv.swap i j=Equiv.swap 0 1) i j u v]; /-> ⊢ ψ (x ∘ ⇑(Equiv.swap 0 1)) = -ψ x -/ exact w x
  have e1 x : ψ x^2=∑ t∈s, ∑ u∈s, GG (a t) (c t) x*GG (a u) (c u) x := by rw [sq,Finset.sum_mul_sum]
  have e2 x : kinetic Mo.mass ψ x=∑ t∈s, ∑ u∈s, kk (GG (a t) (c t)) (GG (a u) (c u)) x := by
    simp only [kin,ψ,Dsum s fun t => Gs (a t) (c t),kk,Fin.sum_univ_three,sq,Finset.sum_mul_sum,Finset.sum_div,Finset.sum_add_distrib]
  have I1 : Integrable fun x => ψ x^2 := by
    simp only [e1]; /-> ⊢ Integrable (fun x => ∑ t ∈ s, ∑ u ∈ s, GG (a t) (c t) x * GG (a u) (c u) x) volume -/ exact integrable_finset_sum _ fun t m => integrable_finset_sum _ fun u n => (P t m u n).1
  have I2 : Integrable (kinetic Mo.mass ψ) := by
    rw [funext e2]; /-> ⊢ Integrable (fun x => ∑ t ∈ s, ∑ u ∈ s, kk (GG (a t) (c t)) (GG (a u) (c u)) x) volume -/ exact integrable_finset_sum _ fun t m => integrable_finset_sum _ fun u n => (P t m u n).2.1
  have H := (HI.sum s fun t m => HI.sum s fun u n => (P t m u n).2.2).cg (g:=fun x => kinetic Mo.mass ψ x+VU x*ψ x^2) (fun x => by simp only [e1,e2,Finset.mul_sum,Finset.sum_add_distrib]) rfl
  --> H : HI (fun x => kinetic Mo.mass ψ x + VU x * ψ x ^ 2) (∑ i ∈ s, ∑ i_1 ∈ s, c i * c i_1 * el (a i 0) (a i 1) (a i 2) (a i_1 0) (a i_1 1) (a i_1 2))
  have gb {p : ℝ} (hp : 0<p) (z : Space) : Integrable fun y => ‖y-z‖⁻¹*ga p y := by
    refine ((g0 hp).add (((g1 one_pos).mp (measurePreserving_sub_right volume z)).mul (exp 1))).1.mono' (Measurable.aestronglyMeasurable (by unfold ga; fun_prop)) (.of_forall fun y => ?_)
    --> y : Space  ⊢ ‖‖y - z‖⁻¹ * ga p y‖ ≤ ga p y + rexp 1 * (‖y - z‖⁻¹ * ga 1 (y - z))
    unfold ga; rw [norm_of_nonneg (by positivity)]
    --> ⊢ ‖y - z‖⁻¹ * rexp (-p * ‖y‖ ^ 2) ≤ rexp (-p * ‖y‖ ^ 2) + rexp 1 * (‖y - z‖⁻¹ * rexp (-1 * ‖y - z‖ ^ 2))
    rcases le_total 1 ‖y-z‖ with q|q
    --> q : 1 ≤ ‖y - z‖
    · exact le_add_of_le_of_nonneg (mul_le_of_le_one_left (by positivity) (inv_le_one_of_one_le₀ q)) (by positivity)
    --> q : ‖y - z‖ ≤ 1
    · refine le_add_of_nonneg_of_le (by positivity) ?_
      --> ⊢ ‖y - z‖⁻¹ * rexp (-p * ‖y‖ ^ 2) ≤ rexp 1 * (‖y - z‖⁻¹ * rexp (-1 * ‖y - z‖ ^ 2))
      rw [mul_left_comm,← exp_add]; refine mul_le_mul_of_nonneg_left (exp_le_exp.2 ?_) (by positivity)
      --> ⊢ -p * ‖y‖ ^ 2 ≤ 1 + -1 * ‖y - z‖ ^ 2
      nlinarith only [q,hp,norm_nonneg (y-z),sq_nonneg ‖y‖]
  have I3 : Integrable fun x => Mo.potential x*ψ x^2 := by
    simp only [e1,Finset.mul_sum]
    --> ⊢ Integrable (fun x => ∑ x_1 ∈ s, ∑ i ∈ s, Mo.potential x * (GG (a x_1) (c x_1) x * GG (a i) (c i) x)) volume
    refine integrable_finset_sum _ fun t m => integrable_finset_sum _ fun u n => ?_
    --> t : ℕ × ℕ × ℕ;  m : t ∈ s;  u : ℕ × ℕ × ℕ;  n : u ∈ s
    --> ⊢ Integrable (fun x => Mo.potential x * (GG (a t) (c t) x * GG (a u) (c u) x)) volume
    have p i := add_pos (ap t m i) (ap u n i)
    --> p : ∀ (i : Fin (Nat.succ 0).succ.succ), 0 < a t i + a u i
    have U i := ((g1 (p i)).mul (-14)).add ((hi (gb (p i) (cB-cA))).mul (-2))
    --> U : ∀ (i : Fin (Nat.succ 0).succ.succ), HI (fun x => -14 * (‖x‖⁻¹ * ga (a t i + a u i) x) + -2 * (‖x - (cB - cA)‖⁻¹ * ga (a t i + a u i) x)) (-14 * (2 * π / (a t i + a u i)) + -2 * ∫ (x : Space), ‖x - (cB - cA)‖⁻¹ * ga (a t i + a u i) x)
    refine (((HI.sum .univ fun i _ => ((tri (((U i).pr (g0 (p (i+1)))).add (gee (p i) (p (i+1)))) (g0 (p (i+2))) i).mp (measurePreserving_sub_right volume (fun _ => cA : X))).mul (c t*c u)).add ((hi (P t m u n).1).mul 40)).cg (fun x => ?_) rfl).1
    --> x : Fin 3 → Space  ⊢ (long)
    rw [pot,add_mul,Finset.sum_mul]; congr 1; refine Finset.sum_congr rfl fun i _ => ?_
    --> i : Fin (Nat.succ 0).succ.succ;  x✝ : i ∈ Finset.univ  ⊢ (long)
    simp only [GGm _ _ _ _ x i,vv,Pi.sub_apply,sub_sub_sub_cancel_right]; ring
  have I : Integrable (qd E ψ) := (I2.add I3).add (I1.const_mul _)
  refine (((l.cut h p I I1 I2).trans ((hi I).ae H ?_)).trans_lt ng).false
  --> ⊢ ∀ᵐ (x : X), qd E ψ x ≤ kinetic Mo.mass ψ x + VU x * ψ x ^ 2
  filter_upwards [aen 0 cB,aen 1 cB,aen 2 cB] with x a b c
  --> ap : ∀ t ∈ s, ∀ (i : Fin (Nat.succ 0).succ.succ), 0 < a✝ t i
  --> P : ∀ t ∈ s, ∀ u ∈ s, Integrable (fun x => GG (a✝ t) (c✝ t) x * GG (a✝ u) (c✝ u) x) volume ∧ Integrable (kk (GG (a✝ t) (c✝ t)) (GG (a✝ u) (c✝ u))) volume ∧ HI (fun x => kk (GG (a✝ t) (c✝ t)) (GG (a✝ u) (c✝ u)) x + VU x * (GG (a✝ t) (c✝ t) x * GG (a✝ u) (c✝ u) x)) (c✝ t * c✝ u * el (a✝ t 0) (a✝ t 1) (a✝ t 2) (a✝ u 0) (a✝ u 1) (a✝ u 2))
  --> ng : ∑ t ∈ s, ∑ u ∈ s, c✝ t * c✝ u * el (a✝ t 0) (a✝ t 1) (a✝ t 2) (a✝ u 0) (a✝ u 1) (a✝ u 2) < 0
  --> w : ∀ (x : X), ∑ t ∈ s, GG (a✝ t) (c✝ t) (x ∘ ⇑(Equiv.swap 0 1)) = -∑ t ∈ s, GG (a✝ t) (c✝ t) x
  --> e1 : ∀ (x : X), ψ x ^ 2 = ∑ t ∈ s, ∑ u ∈ s, GG (a✝ t) (c✝ t) x * GG (a✝ u) (c✝ u) x
  --> e2 : ∀ (x : Fin 3 → Space), kinetic Mo.mass ψ x = ∑ t ∈ s, ∑ u ∈ s, kk (GG (a✝ t) (c✝ t)) (GG (a✝ u) (c✝ u)) x
  --> H : HI … (∑ i ∈ s, ∑ i_1 ∈ s, c✝ i * c✝ i_1 * el (a✝ i 0) (a✝ i 1) (a✝ i 2) (a✝ i_1 0) (a✝ i_1 1) (a✝ i_1 2))
  --> x : X;  a : 0 < ‖x 0 - cB‖;  b : 0 < ‖x 1 - cB‖;  c : 0 < ‖x 2 - cB‖
  have : Mo.potential x-E≤VU x := by
    simp only [pot,VU,Fin.sum_univ_three]; /-> ⊢ vv (x 0) + ‖x 0 - x (0 + 1)‖⁻¹ + (vv (x 1) + ‖x 1 - x (1 + 1)‖⁻¹) + (vv (x 2) + ‖x 2 - x (2 + 1)‖⁻¹) + 40 - E ≤ vu (x 0 - cA) + ‖x 0 - x (0 + 1)‖⁻¹ + (vu (x 1 - cA) + ‖x 1 - x (1 + 1)‖⁻¹) + (vu (x 2 - cA) + ‖x 2 - x (2 + 1)‖⁻¹) -/ linarith only [n,vul _ a,vul _ b,vul _ c]
  unfold qd ed; /-> ⊢ kinetic Mo.mass ψ x + Mo.potential x * ψ x ^ 2 + -E * ψ x ^ 2 ≤ kinetic Mo.mass ψ x + VU x * ψ x ^ 2 -/ nlinarith only [this,sq_nonneg (ψ x)]
def ev : List ℤ → ℝ → ℝ | [],_ => 0 | a::p,s => a+s*ev p s
def pa : List ℤ → List ℤ → List ℤ | [],q => q | a::p,[] => a::p | a::p,b::q => Int.add a b::pa p q
def pc (c : ℤ) : List ℤ → List ℤ | [] => [] | a::p => Int.mul c a::pc c p
def pm : List ℤ → List ℤ → List ℤ | [],_ => [] | a::p,q => pa (pc a q) (0::pm p q)
def pd : List ℤ → List ℤ | [] => [] | _::p => pa p (0::pd p)
def ph : List ℤ → List ℤ | [] => [] | a::p => pa (ph p) (a::pc 2 (ph p))
@[simp] lemma epa (p q s) : ev (pa p q) s=ev p s+ev q s := by
  induction p generalizing q with
  --> ⊢ ev (pa [] q) s = ev [] s + ev q s
  | nil => simp [pa,ev]
  --> a : ℤ;  h : ∀ (q : List ℤ), ev (pa p q) s = ev p s + ev q s
  --> ⊢ ev (pa (a :: p) q) s = ev (a :: p) s + ev q s
  | cons a p h => cases q <;> simp [pa,ev,h]; /-> ⊢ ↑a + ↑head✝ + s * (ev p s + ev tail✝ s) = ↑a + s * ev p s + (↑head✝ + s * ev tail✝ s) -/ ring
@[simp] lemma epc (c p s) : ev (pc c p) s=c*ev p s := by induction p <;> simp [pc,ev, *]; /-> tail_ih✝ : ev (pc c tail✝) s = ↑c * ev tail✝ s  ⊢ ↑c * ↑head✝ + s * (↑c * ev tail✝ s) = ↑c * (↑head✝ + s * ev tail✝ s) -/ ring
@[simp] lemma epm (p q s) : ev (pm p q) s=ev p s*ev q s := by induction p <;> simp [pm,ev, *]; /-> head✝ : ℤ;  tail_ih✝ : ev (pm tail✝ q) s = ev tail✝ s * ev q s  ⊢ ↑head✝ * ev q s + s * (ev tail✝ s * ev q s) = (↑head✝ + s * ev tail✝ s) * ev q s -/ ring
lemma eph (p s) : ev (ph p) s=ev p (1+2*s) := by induction p <;> simp [ph,ev, *]; /-> head✝ : ℤ;  tail_ih✝ : ev (ph tail✝) s = ev tail✝ (1 + 2 * s)  ⊢ ev tail✝ (1 + 2 * s) + (↑head✝ + s * (2 * ev tail✝ (1 + 2 * s))) = ↑head✝ + (1 + 2 * s) * ev tail✝ (1 + 2 * s) -/ ring
lemma evs (p) : Sm (ev p) := by
  induction p with
  --> ⊢ ContDiff ℝ (↑⊤) (ev [])
  | nil => exact contDiff_const
  --> a : ℤ;  h : ContDiff ℝ (↑⊤) (ev p)  ⊢ ContDiff ℝ (↑⊤) (ev (a :: p))
  | cons a p h => exact contDiff_const.add (contDiff_id.mul h)
lemma evd (p s) : HasDerivAt (ev p) (ev (pd p) s) s := by
  induction p with
  --> ⊢ HasDerivAt (ev []) (ev (pd []) s) s
  | nil => exact hasDerivAt_const _ _
  --> a : ℤ;  h : HasDerivAt (ev p) (ev (pd p) s) s  ⊢ HasDerivAt (ev (a :: p)) (ev (pd (a :: p)) s) s
  | cons a p h => exact (((hasDerivAt_id' s).mul h).const_add (a:ℝ)).congr_deriv (by simp [pd,ev])
lemma evr (p : List ℤ) {s : ℝ} (h : 0<s) : s*ev p s=s^p.length*ev p.reverse s⁻¹ := by
  have e (p : List ℤ) (a : ℤ) t : ev (p++[a]) t=ev p t+t^p.length*a := by induction p <;> simp [ev, *]; /-> tail_ih✝ : ev (tail✝ ++ [a]) t = ev tail✝ t + t ^ tail✝.length * ↑a  ⊢ ↑head✝ + t * (ev tail✝ t + t ^ tail✝.length * ↑a) = ↑head✝ + t * ev tail✝ t + t ^ (tail✝.length + 1) * ↑a -/ ring
  induction p with
  --> ⊢ s * ev [] s = s ^ [].length * ev [].reverse s⁻¹
  | nil => simp [ev]
  --> a : ℤ;  k : s * ev p s = s ^ p.length * ev p.reverse s⁻¹
  --> ⊢ s * ev (a :: p) s = s ^ (a :: p).length * ev (a :: p).reverse s⁻¹
  | cons a p k => simp [ev,e,k]; field_simp; /-> ⊢ s * s ^ p.length * (↑a + s ^ p.length * ev p.reverse (1 / s)) = s ^ (p.length + 1) * (s ^ p.length * ev p.reverse (1 / s) + ↑a) -/ ring
def nng (p : List ℤ) := p.all (0≤·)
lemma nnge {p s} (h : nng p) (z : 0≤ s) : 0≤ev p s ∧ (0<s → p.any (0<·) → 0<ev p s) := by
  induction p with
  --> h : nng [] = true  ⊢ 0 ≤ ev [] s ∧ (0 < s → ([].any fun x => decide (0 < x)) = true → 0 < ev [] s)
  | nil => simp [ev]
  | cons a p k =>
    --> a : ℤ;  k : nng p = true → 0 ≤ ev p s ∧ (0 < s → (p.any fun x => decide (0 < x)) = true → 0 < ev p s)
    --> h : nng (a :: p) = true
    --> ⊢ 0 ≤ ev (a :: p) s ∧ (0 < s → ((a :: p).any fun x => decide (0 < x)) = true → 0 < ev (a :: p) s)
    simp only [nng,List.all_cons,Bool.and_eq_true,decide_eq_true_eq] at h
    --> h : 0 ≤ a ∧ (p.all fun x => decide (0 ≤ x)) = true
    obtain ⟨u,v⟩ := k h.2
    --> u : 0 ≤ ev p s;  v : 0 < s → (p.any fun x => decide (0 < x)) = true → 0 < ev p s
    have := h.1
    --> this : 0 ≤ a
    simp only [ev,List.any_cons,Bool.or_eq_true,decide_eq_true_eq]
    --> ⊢ 0 ≤ ↑a + s * ev p s ∧ (0 < s → 0 < a ∨ (p.any fun x => decide (0 < x)) = true → 0 < ↑a + s * ev p s)
    refine ⟨by positivity,?_⟩
    --> ⊢ 0 < s → 0 < a ∨ (p.any fun x => decide (0 < x)) = true → 0 < ↑a + s * ev p s
    rintro y (t|t)
    --> y : 0 < s;  t : 0 < a
    · positivity
    --> y : 0 < s;  t : (p.any fun x => decide (0 < x)) = true
    · have := v y t; /-> this : 0 < ev p s -/ positivity
inductive Tr | l | n (p q : List ℤ) (a b : Tr)
def Tr.ck : Tr → List ℤ → Bool | .l,p => nng p | .n u v a b,p => (ph p==u && ph p.reverse==v) && (a.ck u && b.ck v)
lemma Tr.ok (t : Tr) : ∀ p, t.ck p → ∀ s≥0, 0≤ev p s := by
  induction t with
  --> ⊢ ∀ (p : List ℤ), l.ck p = true → ∀ s ≥ 0, 0 ≤ ev p s
  | l => exact fun p h s z => (nnge h z).1
  | n u v a b A B =>
    --> u v : List ℤ;  a b : Tr;  A : ∀ (p : List ℤ), a.ck p = true → ∀ s ≥ 0, 0 ≤ ev p s
    --> B : ∀ (p : List ℤ), b.ck p = true → ∀ s ≥ 0, 0 ≤ ev p s
    --> ⊢ ∀ (p : List ℤ), (n u v a b).ck p = true → ∀ s ≥ 0, 0 ≤ ev p s
    intro p h
    --> p : List ℤ;  h : (n u v a b).ck p = true
    simp only [ck,Bool.and_eq_true,beq_iff_eq] at h
    --> h : (ph p = u ∧ ph p.reverse = v) ∧ a.ck u = true ∧ b.ck v = true
    obtain ⟨⟨rfl,rfl⟩,c,d⟩ := h
    --> c : a.ck (ph p) = true;  d : b.ck (ph p.reverse) = true
    have e {p} (h : ∀ s≥0, 0≤ev (ph p) s) s (z : 1≤ s) : 0≤ev p s := by
      have := h ((s-1)/2) (by linarith); /-> this : 0 ≤ ev (ph p) ((s - 1) / 2) -/ rwa [eph,show 1+2*((s-1)/2)=s by ring] at this
    have : Set.Ioi 0⊆{s | 0≤ev p s} := fun s (z : 0<s) => by
      --> s : ℝ;  z : 0 < s  ⊢ s ∈ {s | 0 ≤ ev p s}
      rcases le_total 1 s with k|k
      --> k : 1 ≤ s
      · exact e (A _ c) s k
      --> k : s ≤ 1
      · have := e (B _ d) s⁻¹ ((one_le_inv₀ z).2 k)
        --> this : 0 ≤ ev p.reverse s⁻¹
        exact nonneg_of_mul_nonneg_right (b:=ev p s) (by rw [evr p z]; positivity) z
    have := closure_minimal this (isClosed_le continuous_const (evs p).continuous)
    --> this : closure (Set.Ioi 0) ⊆ {s | 0 ≤ ev p s}
    rw [closure_Ioi] at this; /-> this : Set.Ici 0 ⊆ {s | 0 ≤ ev p s} -/ exact fun s z => this z
inductive Ex | r (p q : List ℤ) | a (x y : Ex) | m (x y : Ex)
namespace Ex
def v : Ex → ℝ → ℝ | r p q,s => ev p s/ev q s | a x y,s => x.v s+y.v s | m x y,s => x.v s*y.v s
def d : Ex → Ex | r p q => r (pa (pm (pd p) q) (pc (-1) (pm p (pd q)))) (pm q q) | a x y => a x.d y.d | m x y => a (m x.d y) (m x y.d)
def ok : Ex → Bool | r _ q => nng q && q.any (0<·) | a x y => x.ok && y.ok | m x y => x.ok && y.ok
lemma dv (e : Ex) (h : e.ok) : Dv e.v e.d.v := by
  intro s z
  --> s : ℝ;  z : s > 0  ⊢ ContDiffAt ℝ (↑⊤) e.v s ∧ HasDerivAt e.v (e.d.v s) s
  induction e <;> simp only [ok,Bool.and_eq_true] at h
  --> p✝ q✝ : List ℤ;  h : nng q✝ = true ∧ (q✝.any fun x => decide (0 < x)) = true
  --> ⊢ ContDiffAt ℝ (↑⊤) (r p✝ q✝).v s ∧ HasDerivAt (r p✝ q✝).v ((r p✝ q✝).d.v s) s
  case r p q =>
    --> p q : List ℤ;  h : nng q = true ∧ (q.any fun x => decide (0 < x)) = true
    --> ⊢ ContDiffAt ℝ (↑⊤) (r p q).v s ∧ HasDerivAt (r p q).v ((r p q).d.v s) s
    have n := ((nnge h.1 z.le).2 z h.2).ne'
    --> n : ev q s ≠ 0
    exact ⟨(evs p).contDiffAt.div (evs q).contDiffAt n,((evd p s).div (evd q s) n).congr_deriv (by simp [d,v]; /-> ⊢ (ev (pd p) s * ev q s - ev p s * ev (pd q) s) / ev q s ^ 2 = (ev (pd p) s * ev q s + -(ev p s * ev (pd q) s)) / (ev q s * ev q s) -/ ring)⟩
  --> x_ih✝ : x✝.ok = true → ContDiffAt ℝ (↑⊤) x✝.v s ∧ HasDerivAt x✝.v (x✝.d.v s) s
  --> y_ih✝ : y✝.ok = true → ContDiffAt ℝ (↑⊤) y✝.v s ∧ HasDerivAt y✝.v (y✝.d.v s) s
  --> h : x✝.ok = true ∧ y✝.ok = true
  --> ⊢ ContDiffAt ℝ (↑⊤) (x✝.a y✝).v s ∧ HasDerivAt (x✝.a y✝).v ((x✝.a y✝).d.v s) s
  case a x y A B => exact ⟨(A h.1).1.add (B h.2).1,(A h.1).2.add (B h.2).2⟩
  --> x_ih✝ : x✝.ok = true → ContDiffAt ℝ (↑⊤) x✝.v s ∧ HasDerivAt x✝.v (x✝.d.v s) s
  --> y_ih✝ : y✝.ok = true → ContDiffAt ℝ (↑⊤) y✝.v s ∧ HasDerivAt y✝.v (y✝.d.v s) s
  --> h : x✝.ok = true ∧ y✝.ok = true
  --> ⊢ ContDiffAt ℝ (↑⊤) (x✝.m y✝).v s ∧ HasDerivAt (x✝.m y✝).v ((x✝.m y✝).d.v s) s
  case m x y A B => exact ⟨(A h.1).1.mul (B h.2).1,(A h.1).2.mul (B h.2).2⟩
def de : Ex → List ℤ | r _ q => q | a x y => pm x.de y.de | m x y => pm x.de y.de
def nu : Ex → List ℤ | r p _ => p | a x y => pa (pm x.nu y.de) (pm x.de y.nu) | m x y => pm x.nu y.nu
lemma nd (e : Ex) {s} (h : ev e.de s≠0) : e.v s=ev e.nu s/ev e.de s := by
  induction e with
  --> p q : List ℤ;  h : ev (r p q).de s ≠ 0  ⊢ (r p q).v s = ev (r p q).nu s / ev (r p q).de s
  | r p q => rfl
  --> x y : Ex;  A : ev x.de s ≠ 0 → x.v s = ev x.nu s / ev x.de s
  --> B : ev y.de s ≠ 0 → y.v s = ev y.nu s / ev y.de s;  h : ev (x.a y).de s ≠ 0
  --> ⊢ (x.a y).v s = ev (x.a y).nu s / ev (x.a y).de s
  | a x y A B => simp [de] at h; /-> h : ¬ev x.de s = 0 ∧ ¬ev y.de s = 0 -/ simp [v,nu,de,A h.1,B h.2,div_add_div _ _ h.1 h.2]
  --> x y : Ex;  A : ev x.de s ≠ 0 → x.v s = ev x.nu s / ev x.de s
  --> B : ev y.de s ≠ 0 → y.v s = ev y.nu s / ev y.de s;  h : ev (x.m y).de s ≠ 0
  --> ⊢ (x.m y).v s = ev (x.m y).nu s / ev (x.m y).de s
  | m x y A B => simp [de] at h; simp [v,nu,de,A h.1,B h.2,div_mul_div_comm]
def P (e : Ex) := ∀ s>0, 0≤e.v s
lemma pos (e : Ex) (p g : List ℤ) (t : Tr) (h : nng e.de ∧ e.de.any (0<·) ∧ nng g ∧ nng (pa e.nu (pc (-1) (pm p g))) ∧ t.ck p) : e.P := by
  intro s z
  --> s : ℝ;  z : s > 0  ⊢ 0 ≤ e.v s
  obtain ⟨a,b,c,d,f⟩ := h
  --> a : nng e.de = true;  b : (e.de.any fun x => decide (0 < x)) = true;  c : nng g = true
  --> d : nng (pa e.nu (pc (-1) (pm p g))) = true;  f : t.ck p = true
  have n := (nnge a z.le).2 z b
  --> n : 0 < ev e.de s
  have := (nnge d z.le).1
  --> this : 0 ≤ ev (pa e.nu (pc (-1) (pm p g))) s
  simp at this
  --> this : ev p s * ev g s ≤ ev e.nu s
  rw [e.nd n.ne']; /-> ⊢ 0 ≤ ev e.nu s / ev e.de s -/ exact div_nonneg (by linarith [mul_nonneg (t.ok p f s z.le) (nnge c z.le).1]) n.le
instance : Add Ex := ⟨a⟩
instance : Mul Ex := ⟨m⟩
def c (p : ℤ) (q : ℤ := 1) := r [p] [q]
instance : Sub Ex := ⟨fun x y => x+c (-1)*y⟩
def s := r [0,1] [1]
def i := r [1] [0,1]
@[simp] lemma va (x y : Ex) (s) : (x+y).v s=x.v s+y.v s := rfl
@[simp] lemma vm (x y : Ex) (s) : (x*y).v s=x.v s*y.v s := rfl
@[simp] lemma vc (p q s) : (c p q).v s=p/q := by simp [c,v,ev]
@[simp] lemma vs (t) : s.v t=t := by simp [s,v,ev]
@[simp] lemma vi (t) : i.v t=t⁻¹ := by simp [i,v,ev]
@[simp] lemma vb (x y : Ex) (s) : (x-y).v s=x.v s-y.v s := by show (x+c (-1)*y).v s=_; simp; /-> ⊢ x.v s + -y.v s = x.v s - y.v s -/ ring
end Ex
open Ex (c) in
def th (R : Ex) := c 1-R*(c 7 10-Ex.s)
open Ex (c s i) in
def conds (κ : ℤ) (W k R y Z : Ex) : List Ex :=
  [W,k,R,c 0-(W*k).d,y-c 2*k*th R,y+c 2*k*th R,W*(y+c 2*k*th R)-(W*th R).d,W*(y-c 2*k*th R)+(W*th R).d,
   k-c 14+c (10^22)*s*s*s*s*s*s*s*s*s*s*s*s*(s-c 1 100)*c 100,
   W.d.d-W.d*i-c (3*κ)*i*i*i+c (10^12)*s*s,
   Z-c 1 10000-c 1 4*W.d.d-c 1 2*W.d*i+c 1 2*(W*k).d+W*((k-c 14)*i-c 1 1000-c 2*R-c 1 2*k*k-c 2*th R*th R-y)]
lemma scal {κ W k R y Z} (C : ∀ e∈conds κ W k R y Z, e.P) {a r s b z : ℝ} (ha : 0<a) (hb : a≤1e-8) (hr : 0<r) (rs : r≤ s) (e : s^2=r^2+a^2) (bp : 0<b) (tr : 0.7≤r+b) (hz : |z|≤1) :
  κ*(3*a^2/(4*s^5))+W.v s*(k.v s^2/2+2*(th R).v s^2+2*k.v s*(th R).v s*z)≤Z.v s+W.v s*(-14/r-2/b)-(W.d.d.v s*(r/s)^2+W.d.v s*(3-(r/s)^2)/s)/4+(W*k).d.v s*(r/s)/2+W.v s*k.v s/r+(W*th R).d.v s*(r/s)*z+2*W.v s*(th R).v s/b := by
  have sp := hr.trans_le rs
  --> sp : 0 < s
  have H := fun e m => C e m s sp
  --> H : ∀ e ∈ conds κ W k R y Z, 0 ≤ e.v s
  simp only [conds,List.forall_mem_cons,Ex.va,Ex.vm,Ex.vb,Ex.vc,Ex.vs,Ex.vi] at H
  push_cast at H
  simp only [div_one] at H
  obtain ⟨w,k0,R0,g,y1,y2,y3,y4,k1,w2,F,-⟩ := H
  --> w : 0 ≤ W.v s;  k0 : 0 ≤ k.v s;  R0 : 0 ≤ R.v s;  g : 0 ≤ 0 - (W * k).d.v s
  --> y1 : 0 ≤ y.v s - 2 * k.v s * (th R).v s;  y2 : 0 ≤ y.v s + 2 * k.v s * (th R).v s
  --> y3 : 0 ≤ W.v s * (y.v s + 2 * k.v s * (th R).v s) - (W * th R).d.v s
  --> y4 : 0 ≤ W.v s * (y.v s - 2 * k.v s * (th R).v s) + (W * th R).d.v s
  --> k1 : 0 ≤ k.v s - 14 + 10000000000000000000000 * s * s * s * s * s * s * s * s * s * s * s * s * (s - 1 / 100) * 100
  --> w2 : 0 ≤ W.d.d.v s - W.d.v s * s⁻¹ - 3 * ↑κ * s⁻¹ * s⁻¹ * s⁻¹ + 1000000000000 * s * s
  --> F : 0 ≤ Z.v s - 1 / 10000 - 1 / 4 * W.d.d.v s - 1 / 2 * W.d.v s * s⁻¹ + 1 / 2 * (W * k).d.v s + W.v s * ((k.v s - 14) * s⁻¹ - 1 / 1000 - 2 * R.v s - 1 / 2 * k.v s * k.v s - 2 * (th R).v s * (th R).v s - y.v s)
  have te : (th R).v s=1-R.v s*(7/10-s) := by simp [th]
  have u0 : 0≤r/s := by positivity
  have u1 : 0≤1-r/s := sub_nonneg.2 ((div_le_one sp).2 rs)
  obtain ⟨z1,z2⟩ := abs_le.1 hz
  --> z1 : -1 ≤ z;  z2 : z ≤ 1
  have A1 := mul_nonneg (sub_nonneg.2 z1) (add_nonneg (mul_nonneg u0 y4) (mul_nonneg u1 (mul_nonneg w y1)))
  --> A1 : 0 ≤ (z - -1) * (r / s * (W.v s * (y.v s - 2 * k.v s * (th R).v s) + (W * th R).d.v s) + (1 - r / s) * (W.v s * (y.v s - 2 * k.v s * (th R).v s)))
  have A2 := mul_nonneg (sub_nonneg.2 z2) (add_nonneg (mul_nonneg u0 y3) (mul_nonneg u1 (mul_nonneg w y2)))
  --> A2 : 0 ≤ (1 - z) * (r / s * (W.v s * (y.v s + 2 * k.v s * (th R).v s) - (W * th R).d.v s) + (1 - r / s) * (W.v s * (y.v s + 2 * k.v s * (th R).v s)))
  have A3 : (1-(th R).v s)/b≤R.v s := by rw [div_le_iff₀ bp,te]; /-> ⊢ 1 - (1 - R.v s * (7 / 10 - s)) ≤ R.v s * b -/ nlinarith only [R0,tr,rs]
  have a2 : a^2≤1e-16 := by nlinarith only [ha,hb]
  have A4 : -0.001≤(k.v s-14)*(r⁻¹-s⁻¹) := by
    have d := sub_nonneg.2 (inv_anti₀ hr rs)
    --> d : 0 ≤ r⁻¹ - s⁻¹
    rcases le_total s (1/100) with l|l
    --> l : s ≤ 1 / 100
    · have : 14≤k.v s := by linarith only [k1,mul_nonneg (pow_pos sp 12).le (sub_nonneg.2 l)]
      nlinarith only [this,d]
    --> l : 1 / 100 ≤ s
    · have q : s-r≤1e-14 := by nlinarith only [e,a2,l,rs,hr]
      have : r⁻¹-s⁻¹≤1e-6 := by
        rw [inv_sub_inv hr.ne' sp.ne',div_le_iff₀ (by positivity)]
        --> ⊢ s - r ≤ 1e-6 * (r * s)
        have : 0.009≤r := by linarith only [q,l]
        nlinarith only [this,l,q]
      linarith only [this,mul_nonneg k0 d]
  have uu : (r/s)^2=1-a^2/s^2 := by field_simp; /-> ⊢ r ^ 2 = s ^ 2 - a ^ 2 -/ linarith only [e]
  have A5 := mul_nonneg (by positivity : 0≤a^2/s^2) w2
  --> A5 : 0 ≤ a ^ 2 / s ^ 2 * (W.d.d.v s - W.d.v s * s⁻¹ - 3 * ↑κ * s⁻¹ * s⁻¹ * s⁻¹ + 1000000000000 * s * s)
  have A6 : a^2/s^2*s^2=a^2 := by field_simp
  rw [uu]
  --> ⊢ … ≤ Z.v s + W.v s * (-14 / r - 2 / b) - (W.d.d.v s * (1 - a ^ 2 / s ^ 2) + W.d.v s * (3 - (1 - a ^ 2 / s ^ 2)) / s) / 4 + (W * k).d.v s * (r / s) / 2 + W.v s * k.v s / r + (W * th R).d.v s * (r / s) * z + 2 * W.v s * (th R).v s / b
  linear_combination F+A1/2+A2/2+2*mul_le_mul_of_nonneg_left A3 w+mul_le_mul_of_nonneg_left A4 w+A5/4+(10^12/4)*A6+(10^12/4)*a2+mul_nonneg g u1/2
def Cert (κ : ℤ) (W Z : Ex) := ∃ k R y, (W.ok ∧ W.d.ok ∧ (W*k).ok ∧ (W*th R).ok ∧ Z.ok) ∧ ∀ e∈conds κ W k R y Z, e.P
def cr (w : Ex) (a : ℝ) (i : Fin 3) (ψ : X → ℝ) (x : X) := ∑ k, w.d.v (S a cA (x i))*nn a cA (x i) k*ψ x*D i k ψ x/2
def rho (a : ℝ) (i : Fin 3) (ψ : X → ℝ) := mean (fun x => spike a ‖x i-cA‖) ψ
section
variable {ψ : X → ℝ} {a : ℝ}
lemma rI (h : Sm ψ) (s : HasCompactSupport ψ) (p : 0<a) (i) : HI (fun x => spike a ‖x i-cA‖*ψ x^2) (rho a i ψ) :=
  mI h s (by unfold spike; /-> ⊢ Continuous fun x => 3 * a ^ 2 / (4 * π * √(‖x i - cA‖ ^ 2 + a ^ 2) ^ 5) -/ exact continuous_const.div (by fun_prop) fun x => by positivity)
lemma one {κ W Z v} (C : Cert κ W Z) (h : Sm ψ) (s : HasCompactSupport ψ) (p : 0<a) (q : a≤1e-8) (i)
    (H : HI (fun x => W.v (S a cA (x i))*hd i ψ x+cr W a i ψ x+Z.v (S a cA (x i))*ψ x^2) v) : κ*π*rho a i ψ≤v := by
  obtain ⟨k,R,y,⟨-,o1,o2,o3,-⟩,C⟩ := C
  --> k R y : Ex;  C : ∀ e ∈ conds κ W k R y Z, e.P;  o1 : W.d.ok = true;  o2 : (W * k).ok = true
  --> o3 : (W * th R).ok = true
  refine (((rI h s p i).mul (κ*π)).ae (((H.add (((Ex.dv _ o1).N p h s p.le cA i).mul (-1/4))).add (((Ex.dv _ o2).N p h s le_rfl cA i).mul (1/2))).add ((Ex.dv _ o3).N p h s le_rfl cB i)) ?_).trans (by simp)
  filter_upwards [aen i cA,aen i cB] with x ra rb
  --> x : X;  ra : 0 < ‖x i - cA‖;  rb : 0 < ‖x i - cB‖  ⊢ (long)
  have n1 := nsq 0 cA (x i); have m1 := nsq 0 cB (x i)
  --> n1 : ∑ k, nn 0 cA (x i) k ^ 2 = (‖x i - cA‖ / S 0 cA (x i)) ^ 2
  --> m1 : ∑ k, nn 0 cB (x i) k ^ 2 = (‖x i - cB‖ / S 0 cB (x i)) ^ 2  ⊢ (long)
  rw [S0,div_self (by positivity),one_pow] at n1 m1
  --> n1 : ∑ k, nn 0 cA (x i) k ^ 2 = 1;  m1 : ∑ k, nn 0 cB (x i) k ^ 2 = 1  ⊢ (long)
  have nu k : nn a cA (x i) k=‖x i-cA‖/S a cA (x i)*nn 0 cA (x i) k := by simp only [nn,S0]; /-> ⊢ ((x i).ofLp k - cA.ofLp k) / S a cA (x i) = ‖x i - cA‖ / S a cA (x i) * (((x i).ofLp k - cA.ofLp k) / ‖x i - cA‖) -/ field_simp
  have sk : κ*π*(spike a ‖x i-cA‖*ψ x^2)=κ*(3*a^2/(4*S a cA (x i)^5))*ψ x^2 := by unfold spike S; /-> ⊢ ↑κ * π * (3 * a ^ 2 / (4 * π * √(‖x i - cA‖ ^ 2 + a ^ 2) ^ 5) * ψ x ^ 2) = ↑κ * (3 * a ^ 2 / (4 * √(‖x i - cA‖ ^ 2 + a ^ 2) ^ 5)) * ψ x ^ 2 -/ field_simp
  rw [n1,m1,nsq,sk]
  simp only [cr,hd,vv,nu,S0,Ex.vm]
  generalize nn 0 cA (x i)=n at n1 ⊢
  --> n : Fin 3 → ℝ;  n1 : ∑ k, n k ^ 2 = 1  ⊢ (long)
  generalize nn 0 cB (x i)=m at m1 ⊢
  --> m : Fin 3 → ℝ;  m1 : ∑ k, m k ^ 2 = 1  ⊢ (long)
  have z : |∑ k, n k*m k|≤1 := (sq_le_one_iff_abs_le_one _).1 (by simpa only [n1,m1,mul_one] using Finset.sum_mul_sq_le_sq_mul_sq .univ n m)
  have A := mul_le_mul_of_nonneg_right (scal C p q ra (Sr a cA (x i)) (sq_sqrt (by positivity)) rb (by rw [← dAB,norm_sub_rev (x i) cA]; exact norm_sub_le_norm_sub_add_norm_sub ..) z) (sq_nonneg (ψ x))
  have w := C W (by simp [conds]) _ (Sp p cA (x i))
  --> w : 0 ≤ W.v (S a cA (x i))  ⊢ (long)
  generalize S a cA (x i)=t at A w ⊢
  --> t : ℝ;  w : 0 ≤ W.v t  ⊢ (long)
  have B : 0≤W.v t*∑ j, (D i j ψ x+ψ x*(k.v t*n j+2*(th R).v t*m j))^2 := by positivity
  simp only [Fin.sum_univ_three] at A B n1 m1 ⊢
  --> B : 0 ≤ W.v t * ((D i 0 ψ x + ψ x * (k.v t * n 0 + 2 * (th R).v t * m 0)) ^ 2 + (D i 1 ψ x + ψ x * (k.v t * n 1 + 2 * (th R).v t * m 1)) ^ 2 + (D i 2 ψ x + ψ x * (k.v t * n 2 + 2 * (th R).v t * m 2)) ^ 2)
  --> n1 : n 0 ^ 2 + n 1 ^ 2 + n 2 ^ 2 = 1;  m1 : m 0 ^ 2 + m 1 ^ 2 + m 2 ^ 2 = 1  ⊢ (long)
  linear_combination A+B/2+ψ x^2*(W.v t*k.v t^2/2+W.d.d.v t*(‖x i-cA‖/t)^2/4-(W*k).d.v t*(‖x i-cA‖/t)/2)*n1+ψ x^2*2*W.v t*(th R).v t^2*m1
lemma dc (p q s) : (Ex.c p q).d.v s=0 := by simp [Ex.c,Ex.d,Ex.v,pd,ev]
abbrev C0 := Cert 0 (.c 1) (.c 102105 1000)
lemma hyd (C : C0) (h : Sm ψ) (s : HasCompactSupport ψ) (i) : 0≤(∫ x, hd i ψ x)+102.105*∫ x, ψ x^2 := by
  simpa using one C h s (by norm_num) le_rfl i (((hdJ h s i).add ((nI h s).mul 102.105)).cg (fun x => by norm_num [cr,dc]) rfl)
lemma esum (t : Mo.IsState ψ) : (∫ x, hd 0 ψ x)+(∫ x, hd 1 ψ x)+(∫ x, hd 2 ψ x)+40≤Mo.energy ψ := by
  obtain ⟨h,s,-,n⟩ := t
  --> h : ContDiff ℝ (↑⊤) ψ;  s : HasCompactSupport ψ;  n : ∫ (x : Fin 3 → Space), ψ x ^ 2 = 1
  simpa [n] using ((((hdJ h s 0).add (hdJ h s 1)).add (hdJ h s 2)).add ((nI h s).mul 40)).le (eI h s) fun x => edl ψ x 0
lemma hy1 (C : C0) (t : Mo.IsState ψ) (i) : -102.105≤∫ x, hd i ψ x := by
  linarith [hyd C t.1 t.2.1 i,t.2.2.2]
def ld (E : ℝ) (w : Ex) (a : ℝ) (i : Fin 3) (ψ : X → ℝ) (x : X) := w.v (S a cA (x i))*qd E ψ x+cr w a i ψ x
structure Gd (w : Ex) : Prop where
  o : w.ok
  p : ∀ s>0, 0<w.v s
  b : (Ex.c 10000*(Ex.c 1+Ex.i*Ex.i*Ex.i*Ex.i)-w*w-w.d*w.d).P
lemma Gd.bd {w} (g : Gd w) (p : 0<a) : ∃ K>0, ∀ y, w.v (S a cA y)≤K ∧ w.d.v (S a cA y)^2≤K := by
  refine ⟨10001+10000*a⁻¹^4,by positivity,fun y => ?_⟩
  --> y : Space
  --> ⊢ w.v (S a cA y) ≤ 10001 + 10000 * a⁻¹ ^ 4 ∧ w.d.v (S a cA y) ^ 2 ≤ 10001 + 10000 * a⁻¹ ^ 4
  have z := Sp p cA y
  --> z : 0 < S a cA y
  have b := g.b _ z
  --> b : 0 ≤ (Ex.c 10000 * (Ex.c 1 + Ex.i * Ex.i * Ex.i * Ex.i) - w * w - w.d * w.d).v (S a cA y)
  have c := pow_le_pow_left₀ (by positivity) (inv_anti₀ p (Sa a cA y)) 4
  --> c : (S a cA y)⁻¹ ^ 4 ≤ a⁻¹ ^ 4
  simp at b
  --> b : w.d.v (S a cA y) * w.d.v (S a cA y) ≤ 10000 * (1 + (S a cA y)⁻¹ * (S a cA y)⁻¹ * (S a cA y)⁻¹ * (S a cA y)⁻¹) - w.v (S a cA y) * w.v (S a cA y)
  constructor <;> linarith [sq_nonneg (w.v (S a cA y)-1),sq_nonneg (w.v (S a cA y)),sq_nonneg (w.d.v (S a cA y))]
lemma crI {w} (g : Gd w) (p : 0<a) (t : Mo.IsState ψ) (i) : Integrable (cr w a i ψ) := by
  have d := w.dv g.o
  --> d : Dv w.v w.d.v
  refine integrable_finset_sum _ fun k _ => ic t.2.1 ?_ (by intro x a b; /-> p : 0 < a✝;  k : Fin 3;  x✝ : k ∈ Finset.univ;  x : X;  a : ψ x = 0;  b : ∀ (i k : Fin 3), D i k ψ x = 0  ⊢ w.d.v (S a✝ cA (x i)) * nn a✝ cA (x i) k * ψ x * D i k ψ x / 2 = 0 -/ simp [a])
  --> k : Fin 3;  x✝ : k ∈ Finset.univ
  --> ⊢ Continuous fun a_1 => w.d.v (S a cA (a_1 i)) * nn a cA (a_1 i) k * ψ a_1 * D i k ψ a_1 / 2
  have := (Dc (d.sm p cA i) i k).congr fun x => (d.d p cA i i k x).trans (if_pos rfl)
  --> this : Continuous fun x => w.d.v (S a cA (x i)) * nn a cA (x i) k
  exact ((this.mul t.1.continuous).mul (Dc t.1 i k)).div_const 2
lemma ldI {w} (g : Gd w) (p : 0<a) (t : Mo.IsState ψ) (E i) : Integrable (ld E w a i ψ) := by
  obtain ⟨K,-,b⟩ := g.bd p
  --> K : ℝ;  b : ∀ (y : Space), w.v (S a cA y) ≤ K ∧ w.d.v (S a cA y) ^ 2 ≤ K
  exact ((qI t.1 t.2.1 E).1.bdd_mul (c:=K) ((w.dv g.o).sm p cA i).continuous.aestronglyMeasurable (.of_forall fun x => by rw [norm_of_nonneg (g.p _ (Sp p _ _)).le]; exact (b _).1)).add (crI g p t i)
lemma dens {w E} {α β : ℤ} (c0 : C0) (g : Gd w) (C : Cert 1 (w+.c β 1000) (.c 1016 100*w+.c α 1000)) (e : E≤ -174.371) (p : 0<a) (q : a≤1e-8) (t : Mo.IsState ψ) (i) : π*rho a i ψ≤α/1000+β/1000*(∫ x, hd i ψ x)+∫ x, ld E w a i ψ x := by
  have ⟨h,s,_,n⟩ := t
  --> h : ContDiff ℝ (↑⊤) ψ;  s : HasCompactSupport ψ;  left✝ : Mo.Allowed ψ
  --> n : ∫ (x : Fin 3 → Space), ψ x ^ 2 = 1
  have d := w.dv g.o
  --> d : Dv w.v w.d.v
  have ws := d.sm p cA i
  --> ws : ContDiff ℝ ↑⊤ fun x => w.v (S a cA (x i))
  have wp (x : X) := g.p _ (Sp p cA (x i))
  --> wp : ∀ (x : X), 0 < w.v (S a cA (x i))
  have H j := hi (hdI h s ws.continuous j)
  --> H : ∀ (j : Fin 3), HI (fun x => w.v (S a cA (x i)) * hd j ψ x) (∫ (x : X), w.v (S a cA (x i)) * hd j ψ x)
  have M := mI h s ws.continuous
  --> M : HI (fun x => w.v (S a cA (x i)) * ψ x ^ 2) (mean (fun x => w.v (S a cA (x i))) ψ)
  have R := hi (crI g p t i)
  --> R : HI (cr w a i ψ) (∫ (x : X), cr w a i ψ x)
  have A := one C h s p q i ((((((H i).add R).add (M.mul 10.16)).add ((hdJ h s i).mul (β/1000))).add ((nI h s).mul (α/1000))).cg (fun x => by
    --> x : X
    --> ⊢ w.v (S a cA (x i)) * hd i ψ x + cr w a i ψ x + 10.16 * (w.v (S a cA (x i)) * ψ x ^ 2) + ↑β / 1000 * hd i ψ x + ↑α / 1000 * ψ x ^ 2 = (w + Ex.c β 1000).v (S a cA (x i)) * hd i ψ x + cr (w + Ex.c β 1000) a i ψ x + (Ex.c 1016 100 * w + Ex.c α 1000).v (S a cA (x i)) * ψ x ^ 2
    have : (w+Ex.c β 1000).d=w.d+(Ex.c β 1000).d := rfl
    simp only [cr,this,Ex.va,Ex.vm,Ex.vc,dc,add_zero]; push_cast; ring) rfl)
  --> A : ↑1 * π * rho a i ψ ≤ (((∫ (x : X), w.v (S a cA (x i)) * hd i ψ x) + ∫ (x : X), cr w a i ψ x) + 10.16 * mean (fun x => w.v (S a cA (x i))) ψ + ↑β / 1000 * ∫ (x : X), hd i ψ x) + ↑α / 1000 * ∫ (x : X), ψ x ^ 2
  have B j (ne : i≠j) : 0≤(∫ x, w.v (S a cA (x i))*hd j ψ x)+102.105*mean (fun x => w.v (S a cA (x i))) ψ := by
    have r := ws.sqrt fun x => (wp x).ne'
    --> r : ContDiff ℝ ↑⊤ fun y => √(w.v (S a cA (y i)))
    have := hyd c0 (r.mul h) s.mul_left j
    --> this : 0 ≤ (∫ (x : X), hd j (fun x => √(w.v (S a cA (x i))) * ψ x) x) + 102.105 * ∫ (x : X), (√(w.v (S a cA (x i))) * ψ x) ^ 2
    have e x : hd j (fun x => √(w.v (S a cA (x i)))*ψ x) x=w.v (S a cA (x i))*hd j ψ x := by
      simp only [hd,Dm r h,Do ws (hasDerivAt_sqrt (wp x).ne'),d.d p,if_neg ne,mul_zero,zero_mul,zero_add,mul_pow,sq_sqrt (wp x).le,Fin.sum_univ_three]; /-> ⊢ w.v (S a cA (x i)) * D j 0 ψ x ^ 2 / 2 + w.v (S a cA (x i)) * D j 1 ψ x ^ 2 / 2 + w.v (S a cA (x i)) * D j 2 ψ x ^ 2 / 2 + vv (x j) * (w.v (S a cA (x i)) * ψ x ^ 2) = w.v (S a cA (x i)) * (D j 0 ψ x ^ 2 / 2 + D j 1 ψ x ^ 2 / 2 + D j 2 ψ x ^ 2 / 2 + vv (x j) * ψ x ^ 2) -/ ring
    simpa only [e,mul_pow,sq_sqrt (wp _).le,mean] using this
  have L := (((((H i).add (H (i+1))).add (H (i+2))).add R).add (M.mul 214.37)).le (hi (ldI g p t E i)) fun x => by
    --> x : X
    --> ⊢ w.v (S a cA (x i)) * hd i ψ x + w.v (S a cA (x i)) * hd (i + 1) ψ x + w.v (S a cA (x i)) * hd (i + 2) ψ x + cr w a i ψ x + 214.37 * (w.v (S a cA (x i)) * ψ x ^ 2) ≤ ld E w a i ψ x
    have z := mul_nonneg (wp x).le (sq_nonneg (ψ x))
    --> z : 0 ≤ w.v (S a cA (x i)) * ψ x ^ 2
    unfold ld qd; /-> ⊢ … ≤ w.v (S a cA (x i)) * (ed ψ x + -E * ψ x ^ 2) + cr w a i ψ x -/ linarith only [z,mul_le_mul_of_nonneg_left e z,mul_le_mul_of_nonneg_left (edl ψ x i) (wp x).le]
  --> L : ((((∫ (x : X), w.v (S a cA (x i)) * hd i ψ x) + ∫ (x : X), w.v (S a cA (x i)) * hd (i + 1) ψ x) + ∫ (x : X), w.v (S a cA (x i)) * hd (i + 2) ψ x) + ∫ (x : X), cr w a i ψ x) + 214.37 * mean (fun x => w.v (S a cA (x i))) ψ ≤ ∫ (x : X), ld E w a i ψ x
  rw [n] at A; push_cast at A
  --> A : 1 * π * rho a i ψ ≤ … + ↑α / 1000 * 1
  linarith [B (i+1) (by omega),B (i+2) (by omega)]
lemma stat {w E} (l : LB E) (g : Gd w) (p : 0<a) (c : Fin 3 → ℝ) (c01 : c 0=c 1) (cb : ∀ i, 0≤c i ∧ c i≤1) : ∃ ε>0, ∀ ψ, Mo.IsState ψ → Mo.energy ψ≤E+ε → ∑ i, c i*(∫ x, ld E w a i ψ x)≤0.002 := by
  obtain ⟨K,K0,b⟩ := g.bd p
  --> K : ℝ;  K0 : K > 0;  b : ∀ (y : Space), w.v (S a cA y) ≤ K ∧ w.d.v (S a cA y) ^ 2 ≤ K
  obtain ⟨t,t0,tK⟩ : ∃ t>0, t*K=1/10000 := ⟨1/10000/K,by positivity,by field_simp⟩
  refine ⟨t/1000,by positivity,fun ψ T e => ?_⟩
  --> ψ : (Fin 3 → Space) → ℝ;  T : Mo.IsState ψ;  e : Mo.energy ψ ≤ E + t / 1000
  have ⟨h,s,P,n⟩ := T
  --> h : ContDiff ℝ (↑⊤) ψ;  s : HasCompactSupport ψ;  P : Mo.Allowed ψ
  --> n : ∫ (x : Fin 3 → Space), ψ x ^ 2 = 1
  have d := w.dv g.o
  --> d : Dv w.v w.d.v
  let M := fun x : X => ∑ i, c i*w.v (S a cA (x i))
  have Ms : Sm M := ContDiff.sum fun i _ => contDiff_const.mul (d.sm p cA i)
  have Md i k x : D i k M x=c i*w.d.v (S a cA (x i))*nn a cA (x i) k := by
    rw [Dsum _ fun i => contDiff_const.mul (d.sm p cA i)]
    --> ⊢ ∑ j, D i k (fun x => c j * w.v (S a cA (x j))) x = c i * w.d.v (S a cA (x i)) * nn a cA (x i) k
    simp only [Dm contDiff_const (d.sm p cA _),d.d p]; /-> ⊢ ∑ x_1, (D i k (fun x => c x_1) x * w.v (S a cA (x x_1)) + c x_1 * if x_1 = i then w.d.v (S a cA (x x_1)) * nn a cA (x x_1) k else 0) = … -/ simp [D,mul_assoc]
  have Mb x : 1/2≤1-t*M x := by
    have : M x≤∑ i : Fin 3, K := Finset.sum_le_sum fun i _ => (mul_le_of_le_one_left (g.p _ (Sp p _ _)).le (cb i).2).trans (b _).1
    simp at this; /-> this : M x ≤ 3 * K -/ nlinarith
  have Mp x : 0<1-t*M x := by linarith [Mb x]
  let f := fun x => √(1-t*M x)
  have fs : Sm f := (contDiff_const.sub (contDiff_const.mul Ms)).sqrt fun x => (Mp x).ne'
  have f2 x : f x^2=1-t*M x := sq_sqrt (Mp x).le
  have fd i k x : f x*D i k f x= -t/2*D i k M x := by
    rw [Do Ms ((((hasDerivAt_id' (M x)).const_mul t).const_sub 1).sqrt (Mp x).ne')]
    --> ⊢ f x * (-(t * 1) / (2 * √(1 - t * M x)) * D i k M x) = -t / 2 * D i k M x
    have := sqrt_pos.2 (Mp x); simp only [f]; /-> this : 0 < √(1 - t * M x)  ⊢ √(1 - t * M x) * (-(t * 1) / (2 * √(1 - t * M x)) * D i k M x) = -t / 2 * D i k M x -/ field_simp
  have fb i k x : D i k f x^2≤t/20000 := by
    have u : nn a cA (x i) k^2≤1 := (Finset.single_le_sum (fun k _ => sq_nonneg (nn a cA (x i) k)) (Finset.mem_univ k)).trans (nle ..)
    have v : D i k M x^2≤1^2*K*1 := by
      rw [Md,mul_pow,mul_pow]; gcongr
      --> ⊢ 0 ≤ c i
      exacts [(cb i).1,(cb i).2,(b _).2]
    have z := congrArg (·^2) (fd i k x)
    --> z : (f x * D i k f x) ^ 2 = (-t / 2 * D i k M x) ^ 2
    simp only [mul_pow,f2] at z
    --> z : (1 - t * M x) * D i k f x ^ 2 = (-t / 2) ^ 2 * D i k M x ^ 2
    linear_combination 2*z+2*mul_le_mul_of_nonneg_right (Mb x) (sq_nonneg (D i k f x))+mul_le_mul_of_nonneg_left v (sq_nonneg t)/2+t/2*tK
  have A := l.q (fs.mul h) s.mul_left (fun i j u v x => by
    --> i j : Fin 3;  u : i ≠ j;  v : ↑i < 2 ↔ ↑j < 2;  x : Fin 3 → Space
    --> ⊢ f (x ∘ ⇑(Equiv.swap i j)) * ψ (x ∘ ⇑(Equiv.swap i j)) = -(f x * ψ x)
    have : M (x∘Equiv.swap i j)=M x := by
      rw [(by decide : ∀ i j : Fin 3, i≠j → (i.val<2↔j.val<2) → Equiv.swap i j=Equiv.swap 0 1) i j u v]
      --> ⊢ M (x ∘ ⇑(Equiv.swap 0 1)) = M x
      simp [M,Fin.sum_univ_three,Equiv.swap_apply_def,c01]; /-> ⊢ c 1 * w.v (S a cA (x 1)) + c 1 * w.v (S a cA (x 0)) = c 1 * w.v (S a cA (x 0)) + c 1 * w.v (S a cA (x 1)) -/ ring
    simp only [f,this,P i j u v x,mul_neg])
  --> A : 0 ≤ ∫ (x : X), qd E (fun x => f x * ψ x) x
  have B := (hi (qI (fs.mul h) s.mul_left E).1).le (((qI h s E).add ((HI.sum .univ fun i _ => (hi (ldI g p T E i)).mul (c i)).mul (-t))).add ((nI h s).mul (9*t/40000))) fun x => by
    --> x : X
    --> ⊢ qd E (fun x => f x * ψ x) x ≤ qd E ψ x + -t * ∑ i, c i * ld E w a i ψ x + 9 * t / 40000 * ψ x ^ 2
    rw [qm fs h]
    --> ⊢ f x ^ 2 * qd E ψ x + ∑ i, ∑ k, (f x * D i k f x * (ψ x * D i k ψ x) + D i k f x ^ 2 * (ψ x ^ 2 / 2)) ≤ …
    calc _ ≤ f x^2*qd E ψ x+∑ i, ∑ k, (f x*D i k f x*(ψ x*D i k ψ x)+t/20000*(ψ x^2/2)) := by gcongr; /-> i : Fin 3;  a✝¹ : i ∈ Finset.univ;  k : Fin 3;  a✝ : k ∈ Finset.univ  ⊢ D i k f x ^ 2 ≤ t / 20000 -/ exact fb ..
      _ = _ := by simp only [fd,Md,f2]; simp only [M,ld,cr,Fin.sum_univ_three]; ring
  --> B : ∫ (x : X), qd E (fun x => f x * ψ x) x ≤ ((Mo.energy ψ + -E * ∫ (x : X), ψ x ^ 2) + -t * ∑ i, c i * ∫ (x : X), ld E w a i ψ x) + 9 * t / 40000 * ∫ (x : X), ψ x ^ 2
  rw [n] at B
  --> B : … ≤ (Mo.energy ψ + -E * 1 + …) + 9 * t / 40000 * 1
  exact le_of_mul_le_mul_left (by linarith) t0
lemma spin (t : Mo.IsState ψ) (p : 0<a) : mean (spinSum 2 fun y => spike a ‖y-cA‖) ψ=rho a 0 ψ+rho a 1 ψ-rho a 2 ψ := by
  have r := rI t.1 t.2.1 p
  --> r : ∀ (i : Fin 3), HI (fun x => spike a ‖x i - cA‖ * ψ x ^ 2) (rho a i ψ)
  exact ((((r 0).add (r 1)).add ((r 2).mul (-1))).cg (fun x => by simp [spinSum,Fin.sum_univ_three]; ring) (by ring)).2
end
lemma final (F : Facts) (c0 : C0) {u w} {α β γ δ : ℤ} {L U V : ℝ} (gu : Gd u) (gw : Gd w) (Cu : Cert 1 (u+.c β 1000) (.c 1016 100*u+.c α 1000)) (Cw : Cert 1 (w+.c δ 1000) (.c 1016 100*w+.c γ 1000))
    (H : (0:ℝ)≤β ∧ (0:ℝ)≤δ ∧ α+2-10.16*β≤ -3141.59*L ∧ 2*γ+2-112.265*δ≤3141.59*U ∧ U<V) : Claim L ∧ ¬Claim V := by
  obtain ⟨b0,d0,hL,hU,UV⟩ := H
  --> b0 : 0 ≤ ↑β;  d0 : 0 ≤ ↑δ;  hL : ↑α + 2 - 10.16 * ↑β ≤ -3141.59 * L
  --> hU : 2 * ↑γ + 2 - 112.265 * ↑δ ≤ 3141.59 * U;  UV : U < V
  have l : LB Mo.groundEnergy := fun ψ t => csInf_le ⟨-400,by rintro _ ⟨f,t,rfl⟩; linarith [esum t,hy1 c0 t 0,hy1 c0 t 1,hy1 c0 t 2]⟩ ⟨ψ,t,rfl⟩
  have e := l.up F
  --> e : Mo.groundEnergy ≤ -174.371
  have ne : (Mo.energy '' {ψ | Mo.IsState ψ}).Nonempty := by
    by_contra n
    --> n : ¬(Mo.energy '' {ψ | Mo.IsState ψ}).Nonempty  ⊢ False
    have := LB.up (E:=0) (fun ψ t => (n ⟨_,ψ,t,rfl⟩).elim) F
    --> this : 0 ≤ -174.371
    norm_num at this
  let G a := Mo.groundValue (mean (spinSum 2 fun y => spike a ‖y-cA‖))
  have K : ∀ᶠ a in 𝓝[>] (0:ℝ), L≤G a ∧ G a≤U := by
    filter_upwards [Ioc_mem_nhdsGT (by norm_num : (0:ℝ)<1e-8)] with a ⟨p,q⟩
    --> a : ℝ;  p : 0 < a;  q : a ≤ 1e-8
    obtain ⟨e1,p1,s1⟩ := stat l gu p ![0,0,1] rfl (by intro i; /-> i : Fin 3  ⊢ 0 ≤ ![0, 0, 1] i ∧ ![0, 0, 1] i ≤ 1 -/ fin_cases i <;> simp)
    --> e1 : ℝ;  p1 : e1 > 0
    --> s1 : ∀ (ψ : (Fin 3 → Space) → ℝ), Mo.IsState ψ → Mo.energy ψ ≤ Mo.groundEnergy + e1 → ∑ i, ![0, 0, 1] i * ∫ (x : X), ld Mo.groundEnergy u a i ψ x ≤ 2e-3
    obtain ⟨e2,p2,s2⟩ := stat l gw p ![1,1,0] rfl (by intro i; /-> i : Fin 3  ⊢ 0 ≤ ![1, 1, 0] i ∧ ![1, 1, 0] i ≤ 1 -/ fin_cases i <;> simp)
    --> e2 : ℝ;  p2 : e2 > 0
    --> s2 : ∀ (ψ : (Fin 3 → Space) → ℝ), Mo.IsState ψ → Mo.energy ψ ≤ Mo.groundEnergy + e2 → ∑ i, ![1, 1, 0] i * ∫ (x : X), ld Mo.groundEnergy w a i ψ x ≤ 2e-3
    let A := mean (N:=3) (spinSum 2 fun y => spike a ‖y-cA‖)
    obtain ⟨ε,p0,l1,l2,l3⟩ : ∃ ε>0, ε≤e1 ∧ ε≤e2 ∧ ε≤0.001 := ⟨min e1 (min e2 0.001),by positivity,by simp,by simp,by simp⟩
    have B ψ (t : Mo.IsState ψ) (n : Mo.energy ψ≤Mo.groundEnergy+ε) : L≤A ψ ∧ A ψ≤U := by
      have a1 := s1 ψ t (by linarith); have a2 := s2 ψ t (by linarith)
      --> a1 : ∑ i, ![0, 0, 1] i * ∫ (x : X), ld Mo.groundEnergy u a i ψ x ≤ 2e-3
      --> a2 : ∑ i, ![1, 1, 0] i * ∫ (x : X), ld Mo.groundEnergy w a i ψ x ≤ 2e-3
      simp [Fin.sum_univ_three] at a1 a2
      --> a1 : ∫ (x : X), ld Mo.groundEnergy u a 2 ψ x ≤ 2e-3
      --> a2 : (∫ (x : X), ld Mo.groundEnergy w a 0 ψ x) + ∫ (x : X), ld Mo.groundEnergy w a 1 ψ x ≤ 2e-3
      have r i : 0≤rho a i ψ := integral_nonneg fun x => by simp only [spike,Pi.zero_apply]; /-> i : Fin 3;  x : Fin 3 → Space  ⊢ 0 ≤ 3 * a ^ 2 / (4 * π * √(‖x i - cA‖ ^ 2 + a ^ 2) ^ 5) * ψ x ^ 2 -/ positivity
      have P i := mul_le_mul_of_nonneg_right pi_gt_d6.le (r i)
      --> P : ∀ (i : Fin 3), 3.141592 * rho a i ψ ≤ π * rho a i ψ
      have y := hy1 c0 t
      --> y : ∀ (i : Fin 3), -102.105 ≤ ∫ (x : X), hd i ψ x
      have h1 : (∫ x, hd 2 ψ x)≤ -10.16 := by linarith [esum t,y 0,y 1]
      have h2 : (∫ x, hd 0 ψ x)+(∫ x, hd 1 ψ x)≤ -112.265 := by linarith [esum t,y 2]
      simp only [A,spin t p]
      --> ⊢ L ≤ rho a 0 ψ + rho a 1 ψ - rho a 2 ψ ∧ rho a 0 ψ + rho a 1 ψ - rho a 2 ψ ≤ U
      constructor
      --> ⊢ L ≤ rho a 0 ψ + rho a 1 ψ - rho a 2 ψ
      · linarith [r 0,r 1,r 2,P 2,dens c0 gu Cu e p q t 2,mul_le_mul_of_nonneg_left h1 b0]
      --> ⊢ rho a 0 ψ + rho a 1 ψ - rho a 2 ψ ≤ U
      · linarith [r 0,r 1,r 2,P 0,P 1,dens c0 gw Cw e p q t 0,dens c0 gw Cw e p q t 1,mul_le_mul_of_nonneg_left h2 d0]
    let T := {b | ∃ ε>0, ∀ ψ, Mo.IsState ψ → Mo.energy ψ≤Mo.groundEnergy+ε → b≤A ψ}
    have m : L∈T := ⟨ε,p0,fun ψ t n => (B ψ t n).1⟩
    have ub : ∀ b∈T, b≤U := by
      rintro b ⟨η,z,k⟩
      --> b η : ℝ;  z : η > 0
      --> k : ∀ (ψ : (Fin 3 → Space) → ℝ), Mo.IsState ψ → Mo.energy ψ ≤ Mo.groundEnergy + η → b ≤ A ψ
      obtain ⟨_,⟨ψ,t,rfl⟩,n⟩ := Real.lt_sInf_add_pos ne (lt_min p0 z)
      --> ψ : (Fin 3 → Space) → ℝ;  t : ψ ∈ {ψ | Mo.IsState ψ}
      --> n : Mo.energy ψ < sInf (Mo.energy '' {ψ | Mo.IsState ψ}) + min ε η
      change _<Mo.groundEnergy+_ at n
      --> n : Mo.energy ψ < Mo.groundEnergy + min ε η
      exact (k ψ t (by linarith [min_le_right ε η])).trans (B ψ t (by linarith [min_le_left ε η])).2
    exact ⟨le_csSup ⟨U,ub⟩ m,csSup_le ⟨L,m⟩ ub⟩
  have K1 := K.mono fun _ h => h.1
  --> K1 : ∀ᶠ (x : ℝ) in 𝓝[>] 0, L ≤ G x
  have K2 := K.mono fun _ h => h.2
  --> K2 : ∀ᶠ (x : ℝ) in 𝓝[>] 0, G x ≤ U
  exact ⟨le_liminf_of_le (isCoboundedUnder_ge_of_eventually_le _ K2) K1,not_le.2 ((liminf_le_of_frequently_le K2.frequently (isBoundedUnder_of_eventually_ge K1)).trans_lt UV)⟩
lemma rpos (p q) (h : nng p ∧ p.any (0<·) ∧ nng q ∧ q.any (0<·)) : ∀ s>0, 0<(Ex.r p q).v s :=
  fun s z => div_pos ((nnge h.1 z.le).2 z h.2.1) ((nnge h.2.2.1 z.le).2 z h.2.2.2)
def L0 : List ℤ := [.ofNat (nat_lit 1)]
def L1 : List ℤ := [.ofNat (nat_lit 1)]
def L2 : List ℤ := [.ofNat (nat_lit 8424388917),.ofNat (nat_lit 519466619701138),.ofNat (nat_lit 4877018786),.ofNat (nat_lit 63551656729),.ofNat (nat_lit 2163821563823172),.ofNat (nat_lit 57294281854)]
def L3 : List ℤ := [.ofNat (nat_lit 1)]
def L4 : List ℤ := [.ofNat (nat_lit 1000000000),.ofNat (nat_lit 1428076769),.ofNat (nat_lit 2273096791)]

-- Left out here: 31 repetitive declarations (L5, L6, L7, …, L35).
def L36 : List ℤ := [.ofNat (nat_lit 7024388917),.negSucc (nat_lit 435384629801),.negSucc (nat_lit 14612873524301),.negSucc (nat_lit 411955418653896),.ofNat (nat_lit 2163819443446676),.negSucc (nat_lit 7966238175490925),.ofNat (nat_lit 0),.ofNat (nat_lit 0),.ofNat (nat_lit 0),.ofNat (nat_lit 0),.ofNat (nat_lit 0),.ofNat (nat_lit 0),.negSucc (nat_lit 999999999999999999999999999999),.negSucc (nat_lit 371258574522099999999999999999999999),.ofNat (nat_lit 37125416201822080000000000000000000000),.ofNat (nat_lit 749825774284410000000000000000000000),.ofNat (nat_lit 29429924936204360000000000000000000000),.negSucc (nat_lit 5690059594373699999999999999999999999),.ofNat (nat_lit 569021104983770000000000000000000000000)]

-- Left out here: 16 repetitive declarations (L37, L38, L39, …, L52).
def L53 : List ℤ := [.ofNat (nat_lit 0),.ofNat (nat_lit 0),.ofNat (nat_lit 0),.ofNat (nat_lit 0),.ofNat (nat_lit 1)]

-- Left out here: 20 tables of numbers (L54, L55, L56, …, L73).
lemma ce0 : C0 := ⟨(Ex.r [.ofNat (nat_lit 8424388917),.ofNat (nat_lit 519466619701138),.ofNat (nat_lit 4877018786),.ofNat (nat_lit 63551656729),.ofNat (nat_lit 2163821563823172),.ofNat (nat_lit 57294281854)] [.ofNat (nat_lit 100000000),.ofNat (nat_lit 37135857452210),.ofNat (nat_lit 1044125038792),.ofNat (nat_lit 29429926450759),.ofNat (nat_lit 151455464),.ofNat (nat_lit 569021104983770)]),(Ex.r [.ofNat (nat_lit 1000000000),.ofNat (nat_lit 1428076769),.ofNat (nat_lit 2273096791)] [.ofNat (nat_lit 700000000),.ofNat (nat_lit 8491),.ofNat (nat_lit 211414),.ofNat (nat_lit 686719187)]),(Ex.r [.ofNat (nat_lit 1050674),.ofNat (nat_lit 61914),.ofNat (nat_lit 3785471627)] [.ofNat (nat_lit 100000000),.ofNat (nat_lit 1189),.ofNat (nat_lit 58880732)]),by decide +kernel,(List.forall_mem_cons.2 ⟨(Ex.pos _ L0 L1 .l (by decide +kernel)),(List.forall_mem_cons.2 ⟨(Ex.pos _ L2 L3 .l (by decide +kernel)),(List.forall_mem_cons.2 ⟨(Ex.pos _ L4 L5 .l (by decide +kernel)),(List.forall_mem_cons.2 ⟨(Ex.pos _ L6 L7 (.n L8 L9 .l (.n L10 L11 .l .l)) (by decide +kernel)),(List.forall_mem_cons.2 ⟨(Ex.pos _ L12 L13 (.n L14 L15 .l (.n L16 L17 .l (.n L18 L19 .l (.n L20 L21 .l (.n L22 L23 .l .l))))) (by decide +kernel)),(List.forall_mem_cons.2 ⟨(Ex.pos _ L24 L25 .l (by decide +kernel)),(List.forall_mem_cons.2 ⟨(Ex.pos _ L26 L27 .l (by decide +kernel)),(List.forall_mem_cons.2 ⟨(Ex.pos _ L28 L29 (.n L30 L31 .l (.n L32 L33 (.n L34 L35 .l .l) .l)) (by decide +kernel)),(List.forall_mem_cons.2 ⟨(Ex.pos _ L36 L37 (.n L38 L39 .l (.n L40 L41 (.n L42 L43 (.n L44 L45 (.n L46 L47 (.n L48 L49 (.n L50 L51 .l .l) .l) .l) .l) .l) .l)) (by decide +kernel)),(List.forall_mem_cons.2 ⟨(Ex.pos _ L52 L53 .l (by decide +kernel)),(List.forall_mem_cons.2 ⟨(Ex.pos _ L54 L55 (.n L56 L57 (.n L58 L59 (.n L60 L61 (.n L62 L63 .l .l) .l) .l) (.n L64 L65 (.n L66 L67 (.n L68 L69 (.n L70 L71 .l .l) .l) (.n L72 L73 .l .l)) .l)) (by decide +kernel)),(List.forall_mem_nil _)⟩)⟩)⟩)⟩)⟩)⟩)⟩)⟩)⟩)⟩)⟩)⟩
def L75 : List ℤ := [.ofNat (nat_lit 2000000000),.ofNat (nat_lit 744002886140),.ofNat (nat_lit 54448522425173),.ofNat (nat_lit 667145197161),.ofNat (nat_lit 2879972829160),.ofNat (nat_lit 150680759689650),.ofNat (nat_lit 648520977981),.ofNat (nat_lit 9357826459815068),.ofNat (nat_lit 37735637601517776),.ofNat (nat_lit 229288745371474),.ofNat (nat_lit 2760292279105529),.ofNat (nat_lit 53407007813245832)]

-- Left out here: 31 repetitive declarations (L76, L77, L78, …, L106).
def L107 : List ℤ := [.ofNat (nat_lit 1443600432),.negSucc (nat_lit 20739437830),.ofNat (nat_lit 775949557099),.ofNat (nat_lit 28264320826),.ofNat (nat_lit 1359875794771923),.negSucc (nat_lit 440872198584693),.ofNat (nat_lit 0),.ofNat (nat_lit 0),.ofNat (nat_lit 0),.ofNat (nat_lit 0),.ofNat (nat_lit 0),.ofNat (nat_lit 0),.negSucc (nat_lit 999999999999999999999999999999),.negSucc (nat_lit 396412798129999999999999999999999),.ofNat (nat_lit 49641020907360000000000000000000000),.ofNat (nat_lit 24313800510000000000000000000000),.ofNat (nat_lit 147128014990000000000000000000000),.negSucc (nat_lit 314321882648859999999999999999999999),.ofNat (nat_lit 31537671604986000000000000000000000000)]

-- Left out here: 53 repetitive declarations (L108, L109, L110, …, L160).
def w1 := (Ex.r [.ofNat (nat_lit 100000000),.ofNat (nat_lit 37195144307),.ofNat (nat_lit 2721186514687)] [.ofNat (nat_lit 0),.ofNat (nat_lit 100000000),.ofNat (nat_lit 24792131433),.ofNat (nat_lit 667145197161),.ofNat (nat_lit 2879972829160),.ofNat (nat_lit 150680759689650),.ofNat (nat_lit 648520977981),.ofNat (nat_lit 9357826459815068),.ofNat (nat_lit 37735637601517776),.ofNat (nat_lit 229288745371474),.ofNat (nat_lit 2760292279105529),.ofNat (nat_lit 53407007813245832)])
lemma gd1 : Gd w1 := ⟨by decide +kernel,rpos _ _ (by decide +kernel),(Ex.pos _ L159 L160 .l (by decide +kernel))⟩
lemma ce1 : Cert 1 (w1+.c 50 1000) (.c 1016 100*w1+.c 7392681 1000) := ⟨(Ex.r [.ofNat (nat_lit 2843600432),.ofNat (nat_lit 674238479551),.ofNat (nat_lit 776312024995),.ofNat (nat_lit 30471789712),.ofNat (nat_lit 1359890562439537),.ofNat (nat_lit 655203885110)] [.ofNat (nat_lit 100000000),.ofNat (nat_lit 49641279813),.ofNat (nat_lit 25890564),.ofNat (nat_lit 157676349),.ofNat (nat_lit 1054833401),.ofNat (nat_lit 31537671604986)]),(Ex.r [.ofNat (nat_lit 1000000000),.ofNat (nat_lit 1397336234),.ofNat (nat_lit 2117770522)] [.ofNat (nat_lit 700000000),.ofNat (nat_lit 5685414),.ofNat (nat_lit 4366222),.ofNat (nat_lit 10735221)]),(Ex.r [.ofNat (nat_lit 1238094),.ofNat (nat_lit 187885),.ofNat (nat_lit 25099993985)] [.ofNat (nat_lit 100000000),.ofNat (nat_lit 22694),.ofNat (nat_lit 363124)]),by decide +kernel,(List.forall_mem_cons.2 ⟨(Ex.pos _ L75 L76 .l (by decide +kernel)),(List.forall_mem_cons.2 ⟨(Ex.pos _ L77 L78 .l (by decide +kernel)),(List.forall_mem_cons.2 ⟨(Ex.pos _ L79 L80 .l (by decide +kernel)),(List.forall_mem_cons.2 ⟨(Ex.pos _ L81 L82 (.n L83 L84 .l .l) (by decide +kernel)),(List.forall_mem_cons.2 ⟨(Ex.pos _ L85 L86 (.n L87 L88 .l (.n L89 L90 (.n L91 L92 .l .l) (.n L93 L94 (.n L95 L96 .l .l) .l))) (by decide +kernel)),(List.forall_mem_cons.2 ⟨(Ex.pos _ L97 L98 (.n L99 L100 .l .l) (by decide +kernel)),(List.forall_mem_cons.2 ⟨(Ex.pos _ L101 L102 .l (by decide +kernel)),(List.forall_mem_cons.2 ⟨(Ex.pos _ L103 L104 (.n L105 L106 .l .l) (by decide +kernel)),(List.forall_mem_cons.2 ⟨(Ex.pos _ L107 L108 (.n L109 L110 .l (.n L111 L112 (.n L113 L114 (.n L115 L116 (.n L117 L118 (.n L119 L120 .l .l) .l) .l) .l) .l)) (by decide +kernel)),(List.forall_mem_cons.2 ⟨(Ex.pos _ L121 L122 .l (by decide +kernel)),(List.forall_mem_cons.2 ⟨(Ex.pos _ L123 L124 (.n L125 L126 .l (.n L127 L128 (.n L129 L130 (.n L131 L132 (.n L133 L134 (.n L135 L136 (.n L137 L138 (.n L139 L140 (.n L141 L142 (.n L143 L144 (.n L145 L146 .l (.n L147 L148 (.n L149 L150 .l (.n L151 L152 .l (.n L153 L154 (.n L155 L156 (.n L157 L158 .l .l) .l) .l))) .l)) .l) .l) .l) .l) .l) .l) .l) .l) .l)) (by decide +kernel)),(List.forall_mem_nil _)⟩)⟩)⟩)⟩)⟩)⟩)⟩)⟩)⟩)⟩)⟩)⟩

-- Left out here: 30 repetitive declarations (L163, L164, L165, …, L192).
def L193 : List ℤ := [.ofNat (nat_lit 1413568286),.negSucc (nat_lit 101442212198),.ofNat (nat_lit 2237562237518),.negSucc (nat_lit 151840101343),.ofNat (nat_lit 622254755884704),.negSucc (nat_lit 1485202379480528),.ofNat (nat_lit 0),.ofNat (nat_lit 0),.ofNat (nat_lit 0),.ofNat (nat_lit 0),.ofNat (nat_lit 0),.ofNat (nat_lit 0),.negSucc (nat_lit 999999999999999999999999999999),.negSucc (nat_lit 68629519679999999999999999999999),.ofNat (nat_lit 16850589556150000000000000000000000),.ofNat (nat_lit 1065901704140000000000000000000000),.negSucc (nat_lit 65565678264629999999999999999999999),.ofNat (nat_lit 7095140830365780000000000000000000000),.ofNat (nat_lit 116482180469722000000000000000000000000)]

-- Left out here: 54 repetitive declarations (L194, L195, L196, …, ce2).
theorem main : Facts → Claim (-2353.01) ∧ ¬Claim (4464.181) :=
  fun F => final F ce0 gd1 gd2 ce1 ce2 (U:=4464.18) (by norm_num)
```
